# MgF⁻ at every bond length: bounds proved in Lean

## Problem

I want rigorous lower and upper bounds on the infimum of E(t) over all t > 0, in hartree, where E(t) is the ground-state energy of MgF⁻ (22 electrons). Here t is the distance between the two nuclei, in bohr. The Hamiltonian is the nonrelativistic Coulomb one, with point nuclei clamped at each geometry, and the energy includes their repulsion.

## Result

The exact value is between -320.81 and -299.16138. The bounds differ by 6.7% of the size of the lower one.

## The claim in Lean 4

```lean
import Mathlib

open MeasureTheory

abbrev Space := EuclideanSpace ℝ (Fin 3)

/-- `N` quantum particles: their masses, their potential energy, and a condition on their wave function. -/
structure Particles (N : ℕ) where
  mass : Fin N → ℝ
  potential : (Fin N → Space) → ℝ
  Allowed : ((Fin N → Space) → ℝ) → Prop

def Particles.IsState {N : ℕ} (S : Particles N) (ψ : (Fin N → Space) → ℝ) : Prop :=
  ContDiff ℝ (⊤ : ℕ∞) ψ ∧ HasCompactSupport ψ ∧ S.Allowed ψ ∧ ∫ x, ψ x ^ 2 = 1

noncomputable def kinetic {N : ℕ} (mass : Fin N → ℝ) (ψ : (Fin N → Space) → ℝ)
    (x : Fin N → Space) : ℝ :=
  ∑ i, ∑ k, fderiv ℝ ψ x (Pi.single i (EuclideanSpace.single k 1)) ^ 2 / (2 * mass i)

noncomputable def Particles.energy {N : ℕ} (S : Particles N) (ψ : (Fin N → Space) → ℝ) : ℝ :=
  ∫ x, (kinetic S.mass ψ x + S.potential x * ψ x ^ 2)

noncomputable def Particles.groundEnergy {N : ℕ} (S : Particles N) : ℝ :=
  sInf (S.energy '' {ψ | S.IsState ψ})

/-- The Pauli principle for electrons, of which the first `up` have spin up and the rest spin down. -/
def Pauli {N : ℕ} (up : ℕ) (ψ : (Fin N → Space) → ℝ) : Prop :=
  ∀ i j : Fin N, i ≠ j → (i.val < up ↔ j.val < up) → ∀ x, ψ (x ∘ Equiv.swap i j) = -ψ x

/-- The Coulomb energy of electrons at `x`, among nuclei given as (charge, position). -/
noncomputable def coulomb {N : ℕ} (nuclei : List (ℝ × Space)) (x : Fin N → Space) : ℝ :=
  ∑ i, ((∑ j ∈ Finset.Iio i, 1 / ‖x i - x j‖) - (nuclei.map fun n => n.1 / ‖x i - n.2‖).sum)

/-- The Coulomb repulsion of the nuclei, with each pair counted once. -/
noncomputable def nuclearRepulsion : List (ℝ × Space) → ℝ
  | [] => 0
  | n :: rest => (rest.map fun m => n.1 * m.1 / ‖n.2 - m.2‖).sum + nuclearRepulsion rest

/-- `N` electrons, `up` of them with spin up, among fixed nuclei. -/
noncomputable def molecule (N up : ℕ) (nuclei : List (ℝ × Space)) : Particles N where
  mass _ := 1
  potential x := coulomb nuclei x + nuclearRepulsion nuclei
  Allowed := Pauli up

/-- The same particles, with a further condition on their wave function. -/
def Particles.restrict {N : ℕ} (S : Particles N) (P : ((Fin N → Space) → ℝ) → Prop) : Particles N :=
  { S with Allowed := fun ψ => S.Allowed ψ ∧ P ψ }

/-- The same particles, with `V` added to their potential energy. -/
def Particles.perturb {N : ℕ} (S : Particles N) (V : (Fin N → Space) → ℝ) : Particles N :=
  { S with potential := fun x => S.potential x + V x }

/-- The energy levels, by the min-max principle. They are counted from 0, with multiplicity. -/
noncomputable def Particles.level {N : ℕ} (S : Particles N) (k : ℕ) : ℝ :=
  sInf {E | ∃ ψ : Fin (k + 1) → (Fin N → Space) → ℝ, ∀ c : Fin (k + 1) → ℝ, ∑ a, c a ^ 2 = 1 →
    S.IsState (∑ a, c a • ψ a) ∧ S.energy (∑ a, c a • ψ a) ≤ E}

noncomputable def mean {N : ℕ} (f ψ : (Fin N → Space) → ℝ) : ℝ :=
  ∫ x, f x * ψ x ^ 2

/-- The value of `A` in the ground state, or its least value if there are several: the lower limit of
`A ψ` as the energy of `ψ` tends to the lowest. -/
noncomputable def Particles.groundValue {N : ℕ} (S : Particles N) (A : ((Fin N → Space) → ℝ) → ℝ) : ℝ :=
  sSup {a | ∃ ε > 0, ∀ ψ, S.IsState ψ → S.energy ψ ≤ S.groundEnergy + ε → a ≤ A ψ}

noncomputable def curve (t : ℝ) : ℝ :=
  (molecule 22 11 [(12, !₂[0, 0, 0]), (9, !₂[0, 0, t])]).groundEnergy

noncomputable def quantity : ℝ :=
  sInf (curve '' Set.Ioi 0)

def Claim (bound : ℝ) : Prop :=
  bound ≤ quantity
```

## Numerical facts

These assertions were checked in ball arithmetic. The proof assumes them, as the proposition `Facts` about exact real numbers, with their definitions in the namespace `Numerics`. A body of `...` stands for an array in the certificate.

```python
bits = 110
def NE() -> Nat: ...
def NB() -> Nat: ...
def NK() -> Nat: ...
def NG() -> Nat: ...
def NR() -> Nat: ...
def NU() -> Nat: ...
def al(k: Nat) -> Real: ...
def be(k: Nat) -> Real: ...
def cw(e: Nat, k: Nat) -> Real: ...
def tt(e: Nat) -> Real: ...
def th(e: Nat) -> Real: ...
def de(e: Nat) -> Real: ...
def ZZ(e: Nat, s: Nat) -> Real: ...
def qq(e: Nat, s: Nat, b: Nat) -> Real: ...
def RR(k: Nat) -> Real: ...
def RB(b: Nat) -> Real: ...
def rg(i: Nat) -> Real: ...
def ki(e: Nat, i: Nat, j: Nat) -> Nat: ...
def rr(i: Nat) -> Real: ...
def yy(s: Nat, l: Nat, i: Nat, v: Nat) -> Real: ...
def fj(f: Nat) -> Nat: ...
def fi(s: Nat, f: Nat) -> Nat: ...
def sec(p: Nat) -> Nat: ...
def ba(p: Nat) -> Real: ...
def bz(p: Nat) -> Real: ...
def bl(p: Nat) -> Real: ...
def gx(k: Nat, p: Nat) -> Real: ...
def gy(e: Nat, k: Nat, p: Nat) -> Real: ...
def UU(e: Nat, i: Nat, p: Nat) -> Real: ...
def MM(e: Nat, i: Nat, k: Nat) -> Real: ...
def LO() -> Real: ...
def ua(p: Nat) -> Real: ...
def ux(p: Nat, k: Nat) -> Real: ...
def uc(i: Nat, p: Nat) -> Real: ...

# Cases e: 0, 1 comparison operators; 2, 3 separate atoms; from 4 on, the molecule.
assert 4 < NE()
assert all(0 <= al(k) and 0 <= be(k) for k in range(NK()))
assert all(sec(p) < 5 and 0 < ba(p) for p in range(NB()))
assert all(0 < RR(k) and RR(k) <= 5 for k in range(68)) and RR(67) == 5
assert all(0 < RB(b) and RB(b) <= 5 for b in range(34))
assert all(0 < de(e) and 0 < th(e) and 0 <= tt(e) and tt(e) <= 100 for e in range(NE()))
assert all(0 <= ZZ(e, s) and ZZ(e, s) <= 12 and all(0 <= qq(e, s, b) for b in range(34)) for e in range(NE()) for s in range(2))
assert all(e < 2 or (th(0) + th(1) <= th(e) and th(e) <= 0.99992) for e in range(NE()))

# Radial Riccati inequalities
@table(2, NR() + 1)
def Vr(s: Nat, i: Nat) -> Real:
    return 2 / th(s) * sum(cw(s, k) * exp(-(al(k) + be(k)) * rr(i) ** 2) for k in range(NK()))
def Qc(s: Nat, i: Nat) -> Real:
    return min(Vr(s, i) * rr(i) ** 2, Vr(s, i) * rr(i + 1) ** 2)
def ll(j: Nat) -> Nat:
    return 0 if j == 0 else (1 if j < 4 else 2)
def Dr(s: Nat, l: Nat, i: Nat) -> Real:
    return Qc(s, i) + real(l) * (real(l) + 1) - (yy(s, l, i, 1) - yy(s, l, i, 0)) / (rr(i + 1) - rr(i))
assert rr(0) == 0 and all(rr(i) < rr(i + 1) for i in range(NR()))
assert all(tt(s) == 0 and 0 <= Vr(s, NR()) and all(cw(s, k) * (al(k) + be(k)) <= 0 for k in range(NK()))
    and all(0 <= 12 + Qc(s, i) for i in range(NR())) for s in range(2))
assert all(yy(s, ll(j), 0, 0) == 0 and yy(s, ll(j), NR(), 0) == 0 and all(0 < Dr(s, ll(j), i)
    and yy(s, ll(j), i, 0) ** 2 <= rr(i) ** 2 * Dr(s, ll(j), i) and yy(s, ll(j), i, 1) ** 2 <= rr(i + 1) ** 2 * Dr(s, ll(j), i)
    and (yy(s, ll(j), i + 1, 0) <= yy(s, ll(j), i, 1) or 0 < sum(1 if fj(f) == j and fi(s, f) == i + 1 else 0 for f in range(24)))
    for i in range(NR())) for s in range(2) for j in range(9))

# Pointwise bounds on the potential. HH / d is the interaction of two balls.
def PP(a: Real, b: Real, d: Real) -> Real:
    return max(a + b - d, 0) ** 4 * (d ** 2 + 4 * d * (a + b) - 5 * a ** 2 + 20 * a * b - 5 * b ** 2) / (160 * a ** 3 * b ** 3)
def HH(a: Real, b: Real, d: Real) -> Real:
    return 1 - PP(a, b, d) - PP(-a, b, d) - PP(a, -b, d)
def J0(a: Real, b: Real) -> Real:
    return (15 * max(a, b) ** 2 - 3 * min(a, b) ** 2) / (10 * max(a, b) ** 3)
@table(68, NG() + 1, 34)
def HT(k: Nat, i: Nat, b: Nat) -> Real:
    return HH(RR(k), RB(b), rg(i))
@table(NE(), 2, 68, NG() + 1)
def HQ(e: Nat, s: Nat, k: Nat, i: Nat) -> Real:
    return sum(qq(e, s, b) * HT(k, i, b) for b in range(34)) - ZZ(e, s)
def low(a: Real, b: Real, f: Real, g: Real, r: Real) -> Real:
    m = (g - f) / (b - a)
    return m + max(f - m * a, 0) / b + 0.000005 / b ** 2 + min(f - m * a, 0) / r
def one(e: Nat, s: Nat, k: Nat, i: Nat, v: Nat) -> Real:
    return 0 if i == 0 else low(rg(i), rg(i + 1), HQ(e, s, k, i), HQ(e, s, k, i + 1), rg(i + v))
def tang(a: Real, x: Real, y: Real, s: Real) -> Real:
    return exp(-a * ((x + y) / 2)) * (1 - a * (s - (x + y) / 2)) if a * (y - x) < 2 else 0
@table(NG(), 2, NK())
def lA(i: Nat, v: Nat, k: Nat) -> Real:
    return tang(al(k), rg(i) ** 2, rg(i + 1) ** 2, rg(i + v) ** 2)
@table(NG(), 2, NK())
def lB(i: Nat, v: Nat, k: Nat) -> Real:
    return tang(be(k), rg(i) ** 2, rg(i + 1) ** 2, rg(i + v) ** 2)
@table(NG() + 1, NK())
def hA(i: Nat, k: Nat) -> Real:
    return exp(-al(k) * rg(i) ** 2)
@table(NG() + 1, NK())
def hB(i: Nat, k: Nat) -> Real:
    return exp(-be(k) * rg(i) ** 2)
@table(NE(), 2, NK())
def cc(e: Nat, s: Nat, k: Nat) -> Real:
    return cw(e, k) if s == 0 else cw(0, k) + cw(1, k) - cw(e, k)
@table(NE(), 2, NK())
def sg(e: Nat, s: Nat, k: Nat) -> Nat:
    return 0 if cc(e, s, k) < 0 else 1
def up(e: Nat, s: Nat, i: Nat, j: Nat, v: Nat, w: Nat) -> Real:
    return sum(cc(e, s, k) * lA(i, v, k) * lB(j, w, k) if sg(e, s, k) == 0 else cc(e, s, k) * hA(i + v, k) * hB(j + w, k) for k in range(NK()))
def far(e: Nat, s: Nat) -> Real:
    return sum(cc(e, s, k) if al(k) + be(k) == 0 else abs(cc(e, s, k)) * exp(-(al(k) + be(k)) * 100000000) for k in range(NK()))
assert rg(0) == 0 and 12 * rg(1) <= 0.000005 and 10100 <= rg(NG()) and all(rg(i) < rg(i + 1) for i in range(NG()))
assert all(e < 2 or (far(e, 0) <= 0.0776 and far(e, 1) <= -(de(0) + de(1))) for e in range(NE()))
assert all(e < 2 or all(rg(i + 1) + rg(j + 1) < tt(e) or rg(j + 1) + tt(e) < rg(i) or rg(i + 1) + tt(e) < rg(j) or
    (ki(e, i, j) < 68 and all(up(e, 0, i, j, v, w) <= one(e, 0, ki(e, i, j), i, v) + one(e, 1, ki(e, i, j), j, w) + (0.2 - 0.6 / RR(ki(e, i, j)))
    and up(e, 1, i, j, v, w) <= -(de(0) + de(1)) for v in range(2) for w in range(2))) for i in range(NG()) for j in range(NG())) for e in range(NE()))

# Gram matrices
def mm(s: Nat) -> Nat:
    return (s + 1) // 2
def I0(m: Nat, p: Real, b: Real, c: Real) -> Real:
    return exp(b * b / p - c) / (sqrt(p) * p ** (m + 1))
@table(3)
def Nm(m: Nat) -> Real:
    return pi * sqrt(pi) / real(2) ** m
def II(m: Nat, p: Real, b: Real, c: Real, A: Real, B: Real, u0: Real, u1: Real, v0: Real, v1: Real) -> Real:
    d = (m + 1.5) / p
    u = b / p - A
    v = b / p - B
    return Nm(m) * I0(m, p, b, c) * ((u0 + u1 * (d + u * u)) * (v0 + v1 * (d + v * v)) + u1 * v1 * (d + 2 * u * v) / p)
@table(NE(), NB())
def bc(e: Nat, i: Nat) -> Real:
    return bz(i) + bl(i) * tt(e)
def GI(e: Nat, i: Nat, j: Nat, a: Real, b: Real, u0: Real, u1: Real, v0: Real, v1: Real) -> Real:
    return II(mm(sec(i)), ba(i) + ba(j) + (a + b), ba(i) * bc(e, i) + ba(j) * bc(e, j) + b * tt(e),
        ba(i) * bc(e, i) ** 2 + ba(j) * bc(e, j) ** 2 + b * tt(e) ** 2, bc(e, i), bc(e, j), u0, u1, v0, v1)
@table(NE(), NB())
def t0(e: Nat, i: Nat) -> Real:
    return 2 * th(e) * ba(i) * (mm(sec(i)) + 1.5)
@table(NE(), NB())
def t1(e: Nat, i: Nat) -> Real:
    return -2 * th(e) * ba(i) ** 2
@table(NE(), NK())
def nz(e: Nat, k: Nat) -> Nat:
    return 0 if cw(e, k) == 0 else 1
def NX() -> Nat: ...
def NP() -> Nat: ...
def kx(k: Nat) -> Real: ...
def kc(k: Nat) -> Nat: ...
def pc(i: Nat, j: Nat) -> Nat: ...
def pm(c: Nat) -> Nat: ...
def px(c: Nat, v: Nat) -> Real: ...
def rp(i: Nat) -> Nat: ...
assert all(kx(kc(k)) == al(k) + be(k) for k in range(NK())) and all(i < j or sec(i) != sec(j) or (pm(pc(i, j)) == mm(sec(i))
    and px(pc(i, j), 0) + px(pc(i, j), 1) == ba(i) + ba(j)) for i in range(NB()) for j in range(NB()))
assert all(rp(i) < NB() and rp(rp(i)) == rp(i) and ba(rp(i)) == ba(i) and bz(rp(i)) == bz(i) and bl(rp(i)) == bl(i) and mm(sec(rp(i))) == mm(sec(i))
    and all(i < j or sec(i) != sec(j) or (rp(j) <= rp(i) and sec(rp(i)) == sec(rp(j))) for j in range(NB())) for i in range(NB()))
@table(NP(), NX(), NX())
def W1(n: Nat, k: Nat, l: Nat) -> Real:
    return 1 / (px(n, 0) + px(n, 1) + kx(k) + kx(l))
@table(NP(), NX(), NX())
def W2(n: Nat, k: Nat, l: Nat) -> Real:
    return sqrt(W1(n, k, l)) * W1(n, k, l) ** (pm(n) + 1)
def sqr(x: Real) -> Real:
    return x * x
def WW(e: Nat, n: Nat, b: Real, c: Real) -> Real:
    @table(NK())
    def B(k: Nat) -> Real:
        return b / 2 + be(k) * tt(e)
    @table(NK())
    def C(k: Nat) -> Real:
        return c / 2 + be(k) * tt(e) ** 2
    def F(k: Nat, l: Nat) -> Real:
        return 0 if nz(e, l) == 0 else cw(e, l) * W2(n, kc(k), kc(l)) * exp(sqr(B(k) + B(l)) * W1(n, kc(k), kc(l)) - (C(k) + C(l)))
    return sum(0 if nz(e, k) == 0 else cw(e, k) * (F(k, k) + 2 * sum(F(k, l) for l in range(k))) for k in range(NK()))
def pb(e: Nat, i: Nat, j: Nat) -> Real:
    return ba(i) * bc(e, i) + ba(j) * bc(e, j)
def pq(e: Nat, i: Nat, j: Nat) -> Real:
    return ba(i) * bc(e, i) ** 2 + ba(j) * bc(e, j) ** 2
@table(NE(), NB(), NB())
def GS(e: Nat, i: Nat, j: Nat) -> Real:
    return GI(e, i, j, 0, 0, 1, 0, 1, 0) if sec(i) == sec(j) else 0
def GW(e: Nat, i: Nat, j: Nat, u0: Real, u1: Real) -> Real:
    b = pb(e, i, j)
    c = pq(e, i, j)
    return sum(0 if nz(e, k) == 0 else cw(e, k) * II(mm(sec(i)), ba(i) + ba(j) + (al(k) + be(k)), b + be(k) * tt(e), c + be(k) * tt(e) ** 2, bc(e, i), bc(e, j), u0, u1, 1, 0) for k in range(NK()))
def H0(e: Nat, i: Nat, j: Nat) -> Real:
    return GI(e, i, j, 0, 0, t0(e, i), t1(e, i), 1, 0) + GW(e, i, j, 1, 0)
def Q0(e: Nat, i: Nat, j: Nat) -> Real:
    return (GI(e, i, j, 0, 0, t0(e, i), t1(e, i), t0(e, j), t1(e, j)) + GW(e, i, j, t0(e, i), t1(e, i)) + GW(e, j, i, t0(e, j), t1(e, j))
        + Nm(mm(sec(i))) * WW(e, pc(i, j), pb(e, i, j), pq(e, i, j)))
@table(NE(), NB(), NB())
def HL(e: Nat, i: Nat, j: Nat) -> Real:
    return H0(e, i, j) if j <= i and sec(i) == sec(j) and rp(i) == i else 0
@table(NE(), NB(), NB())
def GL(e: Nat, i: Nat, j: Nat) -> Real:
    return Q0(e, i, j) if j <= i and sec(i) == sec(j) and rp(i) == i else 0
def GH(e: Nat, i: Nat, j: Nat) -> Real:
    return HL(e, rp(max(i, j)), rp(min(i, j))) if sec(i) == sec(j) else 0
def GQ(e: Nat, i: Nat, j: Nat) -> Real:
    return GL(e, rp(max(i, j)), rp(min(i, j))) if sec(i) == sec(j) else 0

# Lehmann-type certificates
@table(NE(), 62, NB())
def wx(e: Nat, i: Nat, p: Nat) -> Real:
    return -sum(MM(e, i, k) * gx(k, p) for k in range(62))
@table(NE(), 62, NB())
def wy(e: Nat, i: Nat, p: Nat) -> Real:
    return UU(e, i, p) - sum(MM(e, i, k) * gy(e, k, p) for k in range(62))
@table(NE(), 62, NB())
def SU(e: Nat, i: Nat, p: Nat) -> Real:
    return sum(UU(e, i, q) * GS(e, p, q) for q in range(NB()))
@table(NE(), 62, NB())
def HU(e: Nat, i: Nat, p: Nat) -> Real:
    return sum(UU(e, i, q) * GH(e, p, q) for q in range(NB()))
@table(NE(), 62, NB())
def Wx(e: Nat, i: Nat, p: Nat) -> Real:
    return sum(wx(e, i, q) * GS(e, p, q) + wy(e, i, q) * GH(e, q, p) for q in range(NB()))
@table(NE(), 62, NB())
def Wy(e: Nat, i: Nat, p: Nat) -> Real:
    return sum(wx(e, i, q) * GH(e, p, q) + wy(e, i, q) * GQ(e, p, q) for q in range(NB()))
def Lm(e: Nat, i: Nat, j: Nat) -> Real:
    return sum(UU(e, i, p) * HU(e, j, p) for p in range(NB())) + sum(wx(e, i, p) * Wx(e, j, p) + wy(e, i, p) * Wy(e, j, p) for p in range(NB())) / de(e)
def dl(i: Nat, j: Nat) -> Real:
    return real(1) if i == j else 0
@table(NE(), 48, 62)
def EE(e: Nat, k: Nat, i: Nat) -> Real:
    return dl(i, k) - sum(gx(k, p) * SU(e, i, p) for p in range(NB()))
def tr(e: Nat) -> Real:
    return sum(gy(e, 48 + k, p) * sum(gy(e, 48 + k, q) * GQ(e, p, q) for q in range(NB())) for k in range(14) for p in range(NB()))
assert all(gy(e, k, p) == 0 for e in range(NE()) for k in range(48) for p in range(NB())) and all(gx(48 + k, p) == 0 for k in range(14) for p in range(NB()))
assert all(all(gx(24 * s + k, p) == 0 or bl(p) == s for k in range(24) for p in range(NB()))
    and all(cw(s, k) == 0 or (be(k) if s == 0 else al(k)) == 0 for k in range(NK()))
    and all(MM(s, i, k) == dl(k, 24 * s + i) for i in range(24) for k in range(62))
    and psd(24, lambda i, j: -Lm(s, i, j) - dl(i, j)) for s in range(2))
assert all(e < 2 or psd(62, lambda i, j: 2 * MM(e, i, j) - Lm(e, i, j) - sum(EE(e, k, i) * EE(e, k, j) for k in range(48))
    + sum(dl(i, 48 + k) * dl(j, 48 + k) for k in range(14))) for e in range(NE()))

# All distances
def SE(e: Nat, s: Nat) -> Real:
    return sum(qq(e, s, a) * qq(e, s, b) * J0(RB(a), RB(b)) for a in range(34) for b in range(34))
@table(NE())
def EL(e: Nat) -> Real:
    return 0 if e < 4 else (-22 * (0.2 + de(e)) - 2 * tr(e) - (SE(e, 0) + SE(e, 1)) / 2
        + (108 - sum(qq(e, 0, a) * qq(e, 1, b) * HH(RB(a), RB(b), tt(e)) for a in range(34) for b in range(34))) / tt(e))
assert all(e < 4 or (0 < tt(e) and ZZ(e, 0) == 12 and ZZ(e, 1) == 9 and LO() <= EL(e)) for e in range(NE()))
assert all(e < 4 or (tt(e) < tt(e + 1) and sqrt(-LO()) * (tt(e + 1) - tt(e)) <= tt(e) * sqrt(EL(e) - LO()) + tt(e + 1) * sqrt(EL(e + 1) - LO())) for e in range(NE() - 1))
assert 0 <= EL(4) and 35 <= tt(NE() - 1) and LO() < 0
assert (ZZ(2, 0) == 12 and ZZ(2, 1) == 0 and ZZ(3, 0) == 0 and ZZ(3, 1) == 9 and de(3) == de(2)
    and sum(qq(2, 0, b) for b in range(34)) == 12 and sum(qq(3, 1, b) for b in range(34)) == 9
    and all(qq(2, 1, b) == 0 and qq(3, 0, b) == 0 for b in range(34))
    and LO() <= show(-22 * (0.2 + de(2) + 0.0056) - 2 * (tr(2) + tr(3)) - (SE(2, 0) + SE(3, 1)) / 2))

# Upper bound: a Slater determinant at distance 3.375
@table(NU(), NU())
def uP(p: Nat, q: Nat) -> Real:
    return ua(p) + ua(q)
@table(NU(), NU(), 3)
def uX(p: Nat, q: Nat, k: Nat) -> Real:
    return (ua(p) * ux(p, k) + ua(q) * ux(q, k)) / uP(p, q)
@table(NU(), NU())
def uS(p: Nat, q: Nat) -> Real:
    return exp(-(ua(p) * ua(q) / uP(p, q)) * sum((ux(p, k) - ux(q, k)) ** 2 for k in range(3))) * sqrt(pi / uP(p, q)) ** 3
def FF(p: Real, s: Real) -> Real:
    return erf(sqrt(p * s)) / sqrt(s) if 0.00000000001 < s else 2 / sqrt(pi) * sqrt(p) * boys(0, p * s)
def uT(p: Nat, q: Nat) -> Real:
    m = ua(p) * ua(q) / uP(p, q)
    return uS(p, q) * sum(2 * m - 4 * m ** 2 * (ux(p, k) - ux(q, k)) ** 2 for k in range(3))
def uV(p: Nat, q: Nat, z: Real) -> Real:
    return uS(p, q) * FF(uP(p, q), uX(p, q, 0) ** 2 + uX(p, q, 1) ** 2 + (uX(p, q, 2) - z) ** 2)
def uG(p: Nat, q: Nat, r: Nat, s: Nat) -> Real:
    return uS(p, q) * uS(r, s) * FF(uP(p, q) * uP(r, s) / (uP(p, q) + uP(r, s)), sum((uX(p, q, k) - uX(r, s, k)) ** 2 for k in range(3)))
@table(11, 11)
def oS(i: Nat, j: Nat) -> Real:
    return sum(uc(i, p) * uc(j, q) * uS(p, q) for p in range(NU()) for q in range(NU()))
@table(12, 11, 11)
def gs(k: Nat, i: Nat, j: Nat) -> Real:
    return dl(i, j) if k == 0 else (gs(k - 1, i, j) if i < k else gs(k - 1, i, j) - sum(gs(k - 1, i, a) * gs(k - 1, k - 1, b) * oS(a, b) for a in range(11) for b in range(11))
        / sum(gs(k - 1, k - 1, a) * gs(k - 1, k - 1, b) * oS(a, b) for a in range(11) for b in range(11)) * gs(k - 1, k - 1, j))
@table(11, 12)
def oN(i: Nat, k: Nat) -> Real:
    return sum(gs(k, i, a) * gs(k, i, b) * oS(a, b) for a in range(11) for b in range(11))
@table(11, NU())
def oC(i: Nat, p: Nat) -> Real:
    return sum(gs(11, i, a) * uc(a, p) for a in range(11)) / sqrt(oN(i, 11))
@table(NU(), NU())
def oD(p: Nat, q: Nat) -> Real:
    return sum(oC(i, p) * oC(i, q) for i in range(11))
def oE(p: Nat, q: Nat, r: Nat, s: Nat) -> Real:
    return (4 * oD(p, q) * oD(r, s) - oD(p, r) * oD(q, s) - oD(p, s) * oD(q, r)) * uG(p, q, r, s)
def oF(p: Nat, q: Nat) -> Real:
    return sum(oE(p, q, r, r) + 2 * sum(oE(p, q, r, s) for s in range(r)) for r in range(NU()))
assert all(0 < ua(p) for p in range(NU())) and all(0 < oN(i, k) for i in range(11) for k in range(12))
EU = (sum(oD(p, q) * (uT(p, q) - 24 * uV(p, q, 0) - 18 * uV(p, q, 3.375)) for p in range(NU()) for q in range(NU()))
    + sum(oF(p, p) + 2 * sum(oF(p, q) for q in range(p)) for p in range(NU())) / 2 + 32)
assert -320.81 <= LO() and show(EU) < -299.16138
```

The certificate's arrays, by value or by size: NE = 55; NB = 383; NK = 84; NG = 1127; NR = 22357; NU = 111; al: 84; be: 84; cw: 55 × 84; tt: 55; th: 55; de: 55; ZZ: 55 × 2; qq: 55 × 2 × 34; RR: 68; RB: 34; rg: 1128; ki: 55 × 1127 × 1127; rr: 22358; yy: 2 × 3 × 22358 × 2; fj = [0, 0, 0, 0, 0, 1, 1, 1, 2, 2, 2, 3, 3, 3, 4, 4, 5, 5, 6, 6, 7, 7, 8, 8]; fi: 2 × 24; sec: 383; ba: 383; bz: 383; bl: 383; gx: 62 × 383; gy: 55 × 62 × 383; UU: 55 × 62 × 383; MM: 55 × 62 × 62; LO = -320.809999999; ua: 111; ux: 111 × 3; uc: 11 × 111; kx: 36; kc: 84; NX = 36; NP = 10526; pc: 383 × 383; pm: 10526; px: 10526 × 2; rp: 383.

The calls to `show` printed:

```text
[-320.3743916961205421091877 +/- 2.77e-19]
[-299.1613818804669041517409 +/- 6.22e-20]
```

## Proof

Comments that start with `-->` or `/->` are Lean's own output: what is new in the first goal and its hypotheses before the next tactic, apart from very long entries. In them, … is a subterm that hasn't changed since that goal or hypothesis was last shown.

```lean
-- Left out here: 12 repetitive declarations (_aux_Proof___macroRules_tacticFp_1, _aux_Proof___macroRules_tacticPos_1, tacticSc__, …, cg).
open MeasureTheory Real Numerics Filter Topology
open Finset (range mem_range sum_congr sum_le_sum mul_sum sum_mul sum_add_distrib sum_sub_distrib sum_nonneg)
open Set (Ioi Icc Ioc Ioo)
noncomputable section
section MA
section
variable {α : Type} [MeasureSpace α] {f g : α → ℝ} {a b : ℝ}
lemma HI.cf (h : HI f a) (k : ∀ x, g x=f x) : HI g a := h.cg k rfl
lemma HI.ae (h : HI f a) (k : HI g b) (l : ∀ᵐ x, f x ≤ g x) : a ≤ b := h.2 ▸ k.2 ▸ integral_mono_ae h.1 k.1 l
lemma HI.le (h : HI f a) (k : HI g b) (l : ∀ x, f x ≤ g x) : a ≤ b := h.ae k (.of_forall l)
lemma HI.nn (h : HI f a) (l : ∀ x, 0 ≤ f x) : 0 ≤ a := h.2 ▸ integral_nonneg l
lemma HI.eq (h : HI f a) (k : HI g b) (l : ∀ x, f x = g x) : a = b := h.2.symm.trans (k.cf l).2
lemma HI.zero : HI (fun _ : α => 0) 0 := by simp [HI]
lemma MeasureTheory.Integrable.cf {α} [MeasurableSpace α] {μ : Measure α} {f g : α → ℝ} (h : Integrable f μ) (k : ∀ x, g x=f x) : Integrable g μ := by rwa [funext k]
lemma HI.mp {β : Type} [MeasureSpace β] {e : β → α} (h : HI f a) (m : MeasurePreserving e) : HI (fun x => f (e x)) a := …  -- left out, as it's much like another proof
lemma HI.prod {β : Type} [MeasureSpace β] [SFinite (volume : Measure α)] [SFinite (volume : Measure β)] {g : β → ℝ} (h : HI f a) (k : HI g b) : HI (fun p : α×β => f p.1*g p.2) (a*b) :=
  ⟨h.1.mul_prod k.1, by rw [← h.2,← k.2]; exact integral_prod_mul f g⟩
lemma HI.pi {n} [SigmaFinite (volume : Measure α)] {f : Fin n → α → ℝ} {a : Fin n → ℝ} (h : ∀ i, HI (f i) (a i)) : HI (fun x : Fin n → α => ∏ i, f i (x i)) (∏ i, a i) := …  -- left out, as it's much like another proof
def ip (f g : α → ℝ) := ∫ x, f x*g x
lemma ipc (f g : α → ℝ) : ip f g=ip g f := by simp [ip,mul_comm]
abbrev L2 (f : α → ℝ) := MemLp f 2 volume
lemma hip (h : L2 f) (k : L2 g) : HI (fun x => f x*g x) (ip f g) := ⟨h.integrable_mul k,rfl⟩
end
section
variable {E : Type} [NormedAddCommGroup E] [NormedSpace ℝ E] {f g : E → ℝ} {v x : E}
def Dv (v : E) (f : E → ℝ) (x : E) := fderiv ℝ f x v
lemma ContDiff.df (h : Sm f) : Differentiable ℝ f := h.differentiable (by simp)
@[fun_prop] lemma smD (h : Sm f) : Sm (Dv v f) := (h.fderiv_right (by simp)).clm_apply contDiff_const
@[fun_prop] lemma ctD (h : Sm f) : Continuous (Dv v f) := (smD h).continuous
lemma Dv_add (h : Sm f) (k : Sm g) : Dv v (fun x => f x+g x) x=Dv v f x+Dv v g x := by simp [Dv,fderiv_fun_add (h.df x) (k.df x)]
lemma Dv_sub (h : Sm f) (k : Sm g) : Dv v (fun x => f x-g x) x=Dv v f x-Dv v g x := by simp [Dv,fderiv_fun_sub (h.df x) (k.df x)]
lemma Dv_mul (h : Sm f) (k : Sm g) : Dv v (fun x => f x*g x) x=Dv v f x*g x+f x*Dv v g x := by simp [Dv,fderiv_fun_mul (h.df x) (k.df x)]; ring
lemma Dv_const (c : ℝ) : Dv v (fun _ => c) x=0 := by simp [Dv]
lemma Dv_comp {p : ℝ → ℝ} {d} (h : Sm f) (k : HasDerivAt p d (f x)) : Dv v (fun x => p (f x)) x=d*Dv v f x :=
  congrArg (· v) (k.comp_hasFDerivAt x (h.df x).hasFDerivAt).fderiv
lemma Dv_pow (n : ℕ) (h : Sm f) : Dv v (fun x => f x^n) x=n*f x^(n-1)*Dv v f x := Dv_comp h (hasDerivAt_pow _ _)
lemma Dv_exp (h : Sm f) : Dv v (fun x => exp (f x)) x=exp (f x)*Dv v f x := Dv_comp h (hasDerivAt_exp _)
lemma Dv_sum {ι} (s : Finset ι) {f : ι → E → ℝ} (h : ∀ i, Sm (f i)) : Dv v (fun x => ∑ i ∈ s, f i x) x=∑ i ∈ s, Dv v (f i) x := by simp [Dv,fderiv_fun_sum fun i _ => (h i).df x]
lemma Dv_scale (c : ℝ) : Dv v (fun x => f (c • x)) x=c*Dv v f (c • x) := by simp [Dv,fderiv_comp_smul]
lemma Dv_shift (c : E) : Dv v (fun x => f (x+c)) x=Dv v f (x+c) := by simp [Dv,fderiv_comp_add_right]
lemma Dv_ray (h : Sm f) (r : ℝ) : HasDerivAt (fun r : ℝ => f (r • v)) (Dv v f (r • v)) r := by
  have := (h.df _).hasFDerivAt.comp_hasDerivAt r ((hasDerivAt_id' r).smul_const v)
  --> this : HasDerivAt (f ∘ fun y => y • v) ((fderiv ℝ f (r • v)) (1 • v)) r
  rw [one_smul] at this; /-> this : HasDerivAt (f ∘ fun y => y • v) ((fderiv ℝ f (r • v)) v) r -/ exact this
lemma csD (h : HasCompactSupport f) : HasCompactSupport (Dv v f) := h.fderiv_apply ℝ v
lemma cint [MeasureSpace E] [OpensMeasurableSpace E] [IsFiniteMeasureOnCompacts (volume : Measure E)] (h : HasCompactSupport f) (g : E → ℝ) (c : Continuous g) (k : ∀ x, f x=0 → (∀ v, Dv v f x=0) → g x=0) : Integrable g :=
  c.integrable_of_hasCompactSupport (.intro h fun x hx => k x (image_eq_zero_of_notMem_tsupport hx) (by simp [Dv,fderiv_of_notMem_tsupport ℝ hx]))
end
def ee (k : Fin 3) : Space := EuclideanSpace.single k 1
@[simp] lemma ee_ap (k j) : ee k j=if j=k then 1 else 0 := by simp [ee]
@[fun_prop] lemma smX (k : Fin 3) : Sm (fun x : Space => x k) := (EuclideanSpace.proj k : Space →L[ℝ] ℝ).contDiff
lemma Dv_X (v x : Space) (k) : Dv v (fun x : Space => x k) x=v k := congrArg (· v) (EuclideanSpace.proj k : Space →L[ℝ] ℝ).fderiv
macro "dv" : tactic => `(tactic| simp (disch := first | assumption | fun_prop) only [Dv_X,Dv_const,Dv_add,Dv_sub,Dv_mul,Dv_pow,Dv_exp])
lemma nsq (x : Space) : ‖x‖^2=x 0^2+x 1^2+x 2^2 := by simp [EuclideanSpace.norm_sq_eq,Fin.sum_univ_three]
lemma Dv_ex (v x : Space) (f : Fn) : Dv v f x=v 0*Dv (ee 0) f x+v 1*Dv (ee 1) f x+v 2*Dv (ee 2) f x := by
  have : v=v 0 • ee 0+v 1 • ee 1+v 2 • ee 2 := by ext i; /-> i : Fin 3  ⊢ v.ofLp i = (v.ofLp 0 • ee 0 + v.ofLp 1 • ee 1 + v.ofLp 2 • ee 2).ofLp i -/ fin_cases i <;> simp
  conv_lhs => rw [this]
  --> ⊢ Dv (v.ofLp 0 • ee 0 + v.ofLp 1 • ee 1 + v.ofLp 2 • ee 2) f x = …
  simp [Dv]
def kin (f : Fn) (x : Space) := ∑ k, Dv (ee k) f x^2
lemma kin_nn (f x) : 0 ≤ kin f x := by unfold kin; pos
def Lf (i j : Fin 3) (f : Fn) (x : Space) := x i*Dv (ee j) f x-x j*Dv (ee i) f x
structure Ni (f : Fn) : Prop where
  s : Sm f
  l : L2 f
  d : ∀ k, L2 (Dv (ee k) f)
lemma toNi {f : Fn} (h : Sm f) (c : HasCompactSupport f) : Ni f := ⟨h,h.continuous.memLp_of_hasCompactSupport c,fun _ => (ctD h).memLp_of_hasCompactSupport (csD c)⟩
lemma Ni.k {f} (h : Ni f) : Integrable (kin f) := integrable_finsetSum _ fun k _ => (h.d k).integrable_sq
def zp (t : ℝ) : Space := !₂[0,0,t]
@[simp] lemma zp0 : zp 0=0 := by ext i; fin_cases i <;> rfl
lemma nzp {t} (h : 0 ≤ t) : ‖zp t‖=t := (sq_eq_sq₀ (norm_nonneg _) h).1 (by rw [nsq]; /-> ⊢ (zp t).ofLp 0 ^ 2 + (zp t).ofLp 1 ^ 2 + (zp t).ofLp 2 ^ 2 = t ^ 2 -/ simp [zp])
lemma nsz (x : Space) (t) : ‖x-zp t‖^2=x 0^2+x 1^2+(x 2-t)^2 := by rw [nsq]; simp [zp]
abbrev Sp := Metric.sphere (0:Space) 1
instance spM : MeasureSpace Sp := ⟨(volume : Measure Space).toSphere⟩
instance : IsFiniteMeasure (volume : Measure Sp) := inferInstanceAs (IsFiniteMeasure (volume : Measure Space).toSphere)
lemma spv : (volume : Measure Sp).real Set.univ=4*π := by
  refine (Measure.toSphere_real_apply_univ _).trans ?_
  --> ⊢ ↑(Module.finrank ℝ Space) * volume.real (Metric.ball 0 1) = 4 * π
  simp [Measure.real,ENNReal.toReal_ofReal (show 0≤π*4/3 by pos)]; /-> ⊢ 3 * (π * 4 / 3) = 4 * π -/ ring
lemma sp1 (w : Sp) : w.1 0^2+w.1 1^2+w.1 2^2=1 := by rw [← nsq]; simp
lemma spn (w : Sp) {r : ℝ} (h : 0 ≤ r) : ‖r • w.1‖=r := by simp [norm_smul,h]
lemma kin_sp (f : Fn) (w : Sp) (x) : kin f x=Dv w.1 f x^2+∑ k : Fin 3, (w.1 k*Dv (ee (k+1)) f x-w.1 (k+1)*Dv (ee k) f x)^2 := by
  rw [← mul_one (kin f x),← sp1 w,Dv_ex w.1]; simp [kin,Fin.sum_univ_three]; /-> ⊢ (Dv (ee 0) f x ^ 2 + Dv (ee 1) f x ^ 2 + Dv (ee 2) f x ^ 2) * ((↑w).ofLp 0 ^ 2 + (↑w).ofLp 1 ^ 2 + (↑w).ofLp 2 ^ 2) = ((↑w).ofLp 0 * Dv (ee 0) f x + (↑w).ofLp 1 * Dv (ee 1) f x + (↑w).ofLp 2 * Dv (ee 2) f x) ^ 2 + (((↑w).ofLp 0 * Dv (ee 1) f x - (↑w).ofLp 1 * Dv (ee 0) f x) ^ 2 + ((↑w).ofLp 1 * Dv (ee 2) f x - (↑w).ofLp 2 * Dv (ee 1) f x) ^ 2 + ((↑w).ofLp 2 * Dv (ee 0) f x - (↑w).ofLp 0 * Dv (ee 2) f x) ^ 2) -/ ring
lemma vip (g : ℝ → ℝ) : ∫ r : Ioi (0:ℝ), g r ∂Measure.volumeIoiPow 2=∫ r in Ioi 0, r^2*g r := by
  simp only [Measure.volumeIoiPow, ENNReal.ofReal]
  rw [integral_withDensity_eq_integral_smul (by fp),integral_subtype_comap measurableSet_Ioi fun a ↦ Real.toNNReal (a^2) • g a]
  simp [NNReal.smul_def,sq_nonneg]
lemma polar {F : Fn} (h : Integrable F) : (∫ x, F x=∫ w : Sp, ∫ r in Ioi (0:ℝ), r^2*F (r • w.1)) ∧ ∫ x, F x=∫ r in Ioi (0:ℝ), r^2*∫ w : Sp, F (r • w.1) := by
  have m := (volume : Measure Space).measurePreserving_homeomorphUnitSphereProd
  --> m : MeasurePreserving (⇑(homeomorphUnitSphereProd Space)) (Measure.comap Subtype.val volume) (volume.toSphere.prod (Measure.volumeIoiPow (Module.finrank ℝ Space - 1)))
  rw [show Module.finrank ℝ Space-1=2 by simp] at m
  --> m : MeasurePreserving (⇑(homeomorphUnitSphereProd Space)) (Measure.comap Subtype.val volume) (volume.toSphere.prod (Measure.volumeIoiPow 2))
  have m2 := (measurePreserving_subtype_coe (μa := (volume : Measure Space)) (measurableSet_singleton 0).compl).comp (MeasurePreserving.symm (homeomorphUnitSphereProd Space).toMeasurableEquiv m)
  --> m2 : MeasurePreserving (Subtype.val ∘ ⇑(homeomorphUnitSphereProd Space).toMeasurableEquiv.symm) (volume.toSphere.prod (Measure.volumeIoiPow 2)) (volume.restrict {0}ᶜ)
  rw [restrict_compl_singleton] at m2
  --> m2 : MeasurePreserving … … volume
  have m3 : MeasurePreserving (fun p : Sp × Ioi (0:ℝ) => p.2.1 • p.1.1) ((volume : Measure Sp).prod (.volumeIoiPow 2)) volume := m2
  have i := m3.integrable_comp_of_integrable h
  --> i : Integrable (F ∘ fun p => ↑p.2 • ↑p.1) (volume.prod (Measure.volumeIoiPow 2))
  have e := integral_map m3.aemeasurable (m3.map_eq ▸ h.1)
  --> e : ∫ (y : Space), F y ∂Measure.map (fun p => ↑p.2 • ↑p.1) (volume.prod (Measure.volumeIoiPow 2)) = ∫ (x : ↑Sp × ↑(Ioi 0)), F (↑x.2 • ↑x.1) ∂volume.prod (Measure.volumeIoiPow 2)
  rw [m3.map_eq] at e
  --> e : ∫ (y : Space), F y = ∫ (x : ↑Sp × ↑(Ioi 0)), F (↑x.2 • ↑x.1) ∂volume.prod (Measure.volumeIoiPow 2)
  simp only [e,← vip]
  --> ⊢ ∫ (x : ↑Sp × ↑(Ioi 0)), F (↑x.2 • ↑x.1) ∂volume.prod (Measure.volumeIoiPow 2) = ∫ (w : ↑Sp), ∫ (r : ↑(Ioi 0)), F (↑r • ↑w) ∂Measure.volumeIoiPow 2 ∧ ∫ (x : ↑Sp × ↑(Ioi 0)), F (↑x.2 • ↑x.1) ∂volume.prod (Measure.volumeIoiPow 2) = ∫ (r : ↑(Ioi 0)), ∫ (w : ↑Sp), F (↑r • ↑w) ∂Measure.volumeIoiPow 2
  exact ⟨integral_prod _ i,integral_prod_symm _ i⟩
lemma locI (n : ℕ) (h : n<3) : LocallyIntegrable (fun x : Space => (‖x‖^n)⁻¹) :=
  locallyIntegrable_of_norm_le_rpow (C := 1) (α := n) (by simp) (by simpa using h) (.of_forall fun x => by simp) (Measurable.aestronglyMeasurable (by fp))
lemma singI {u : Fn} (h : Continuous u) (c : HasCompactSupport u) (n : ℕ) (hn : n<3) (p : Space) : Integrable fun x => u x^2/‖x-p‖^n :=
  (((locI n hn).integrable_smul_left_of_hasCompactSupport (g := fun x => u (x+p)*u (x+p)) (by fp) (c.comp_homeomorph (.addRight p)).mul_left).comp_sub_right p).cf fun x => by simp; /-> ⊢ u x ^ 2 / ‖x - p‖ ^ n = u x * u x * (‖x - p‖ ^ n)⁻¹ -/ ring
lemma hardy0 {u : Fn} (h : Sm u) (c : HasCompactSupport u) : ∫ x, u x^2/‖x‖^2 ≤ 4*∫ x, kin u x := by
  have i := ((toNi h c).k.hi.mul 4).sub (singI h.continuous c 2 (by simp) 0).hi
  --> i : HI (fun x => 4 * kin u x - u x ^ 2 / ‖x - 0‖ ^ 2) ((4 * ∫ (x : Space), kin u x) - ∫ (x : Space), u x ^ 2 / ‖x - 0‖ ^ 2)
  simp only [sub_zero] at i
  --> i : HI (fun x => 4 * kin u x - u x ^ 2 / ‖x‖ ^ 2) ((4 * ∫ (x : Space), kin u x) - ∫ (x : Space), u x ^ 2 / ‖x‖ ^ 2)
  rw [← sub_nonneg,← i.2,(polar i.1).1]
  --> ⊢ 0 ≤ ∫ (w : ↑Sp), ∫ (r : ℝ) in Ioi 0, r ^ 2 * (4 * kin u (r • ↑w) - u (r • ↑w) ^ 2 / ‖r • ↑w‖ ^ 2)
  refine integral_nonneg fun w => ?_
  --> w : ↑Sp  ⊢ 0 w ≤ ∫ (r : ℝ) in Ioi 0, r ^ 2 * (4 * kin u (r • ↑w) - u (r • ↑w) ^ 2 / ‖r • ↑w‖ ^ 2)
  have hc := h.continuous
  --> hc : Continuous u
  have hk := fun v => ctD (v := v) h
  --> hk : ∀ (v : Space), Continuous (Dv v u)
  have em := isClosedEmbedding_smul_left (𝕜 := ℝ) (ne_zero_of_mem_unit_sphere w)
  --> em : IsClosedEmbedding fun x => x • ↑w
  have I (g : ℝ → ℝ) (cg : Continuous g) (k : ∀ r, u (r • w.1)=0 → (∀ v, Dv v u (r • w.1)=0) → g r=0) : IntegrableOn g (Ioi 0) :=
    (cg.integrable_of_hasCompactSupport (.intro (em.isCompact_preimage c) fun x hx => k x (image_eq_zero_of_notMem_tsupport hx) (by simp [Dv,fderiv_of_notMem_tsupport ℝ hx]))).integrableOn
  have d (r : ℝ) := ((hasDerivAt_id' r).const_mul (-2)).fun_mul ((Dv_ray (v := w.1) h r).fun_pow 2)
  --> d : ∀ (r : ℝ), HasDerivAt (fun i => -2 * i * u (i • ↑w) ^ 2) (-2 * 1 * u (r • ↑w) ^ 2 + -2 * r * (↑2 * u (r • ↑w) ^ (2 - 1) * Dv (↑w) u (r • ↑w))) r
  have z := integral_Ioi_of_hasDerivAt_of_tendsto' (a := 0) (fun r _ => d r) (I _ (by fp) (by simp +contextual)) (tendsto_zero_of_hasDerivAt_of_integrableOn_Ioi (a := 0) (fun r _ => d r) (I _ (by fp) (by simp +contextual)) (I _ (by fp) (by simp +contextual)))
  --> z : ∫ (x : ℝ) in Ioi 0, -2 * 1 * u (x • ↑w) ^ 2 + -2 * x * (↑2 * u (x • ↑w) ^ (2 - 1) * Dv (↑w) u (x • ↑w)) = 0 - -2 * 0 * u (0 • ↑w) ^ 2
  rw [setIntegral_congr_fun measurableSet_Ioi (g := fun r => 4*r^2*kin u (r • w.1)-u (r • w.1)^2) fun r (hr : 0<r) => by simp only [spn w hr.le]; /-> r : ℝ;  hr : 0 < r  ⊢ r ^ 2 * (4 * kin u (r • ↑w) - u (r • ↑w) ^ 2 / r ^ 2) = 4 * r ^ 2 * kin u (r • ↑w) - u (r • ↑w) ^ 2 -/ field_simp]
  --> ⊢ 0 w ≤ ∫ (x : ℝ) in Ioi 0, 4 * x ^ 2 * kin u (x • ↑w) - u (x • ↑w) ^ 2 ∂volume
  refine le_trans (le_of_eq (z.trans (by simp)).symm) (integral_mono (I _ (by fp) (by simp +contextual)) (I _ (by unfold kin; fp) (by simp +contextual [kin])) fun r => ?_)
  --> r : ℝ
  --> ⊢ -2 * 1 * u (r • ↑w) ^ 2 + -2 * r * (↑2 * u (r • ↑w) ^ (2 - 1) * Dv (↑w) u (r • ↑w)) ≤ 4 * r ^ 2 * kin u (r • ↑w) - u (r • ↑w) ^ 2
  have : Dv w.1 u (r • w.1)^2 ≤ kin u (r • w.1) := by rw [kin_sp u w]; /-> ⊢ Dv (↑w) u (r • ↑w) ^ 2 ≤ Dv (↑w) u (r • ↑w) ^ 2 + ∑ k, ((↑w).ofLp k * Dv (ee (k + 1)) u (r • ↑w) - (↑w).ofLp (k + 1) * Dv (ee k) u (r • ↑w)) ^ 2 -/ exact le_add_of_nonneg_right (by pos)
  norm_num
  --> ⊢ -(2 * u (r • ↑w) ^ 2) ≤ … + 2 * r * (2 * u (r • ↑w) * Dv (↑w) u (r • ↑w))
  nlinarith [sq_nonneg (2*r*Dv w.1 u (r • w.1)+u (r • w.1)),mul_le_mul_of_nonneg_left this (sq_nonneg r)]
lemma kin_shift (u : Fn) (p x) : kin (fun x => u (x+p)) x=kin u (x+p) := by simp only [kin,Dv_shift]
lemma hardy {u : Fn} (h : Sm u) (c : HasCompactSupport u) (p) : ∫ x, u x^2/‖x-p‖^2 ≤ 4*∫ x, kin u x := by
  rw [← integral_add_right_eq_self _ p,← integral_add_right_eq_self (kin u) p]
  --> ⊢ ∫ (x : Space), u (x + p) ^ 2 / ‖x + p - p‖ ^ 2 ∂volume ≤ 4 * ∫ (x : Space), kin u (x + p) ∂volume
  simpa [kin_shift] using hardy0 (u := fun x => u (x+p)) (by fp) (c.comp_homeomorph (.addRight p))
lemma cell (g : ℕ → ℝ) (n : ℕ) (r) (a : g 0<r) (b : r ≤ g n) : ∃ i<n, g i<r ∧ r ≤ g (i+1) := by
  induction n with
  | zero => linarith
  | succ n ih => by_cases h : r ≤ g n
                 · obtain ⟨i,a,b⟩ := ih h; exact ⟨i,by omega,b⟩
                 · exact ⟨n,by omega,not_le.1 h,b⟩
lemma gnn {g : ℕ → ℝ} {n} (a : g 0=0) (b : ∀ i<n, g i<g (i+1)) (i) (h : i ≤ n) : 0 ≤ g i := by
  induction i with
  --> h : 0 ≤ n  ⊢ 0 ≤ g 0
  | zero => exact a.ge
  --> ih : i ≤ n → 0 ≤ g i;  h : i + 1 ≤ n  ⊢ 0 ≤ g (i + 1)
  | succ i ih => exact (ih (by omega)).trans (b i h).le
lemma symsum (f : ℕ → ℕ → ℝ) (h : ∀ i j, f i j=f j i) (n) : ∑ i ∈ range n, ∑ j ∈ range n, f i j=∑ i ∈ range n, (f i i+2*∑ j ∈ range i, f i j) := by
  induction n with
  | zero => simp
  | succ n ih => simp only [Finset.sum_range_succ,sum_add_distrib,ih,h _ n]; ring
lemma ppos (n : ℕ) (x : ℝ) : HasDerivAt (fun x : ℝ => max x 0^(n+2)) ((n+2)*max x 0^(n+1)) x := …  -- left out, as it's proved elsewhere
lemma HI.xyz {f g h : ℝ → ℝ} {a b c} (A : HI f a) (B : HI g b) (C : HI h c) : HI (fun x : Space => f (x 0)*g (x 1)*h (x 2)) (a*b*c) := by
  have := (HI.pi (f := ![f,g,h]) (a := ![a,b,c]) (by intro i; fin_cases i <;> assumption)).mp (PiLp.volume_preserving_ofLp (Fin 3))
  simpa [Fin.prod_univ_three] using this
def mo (p : ℝ) : ℕ → ℝ
  | 0 => 1
  | 1 => 0
  | n+2 => (n+1)/(2*p)*mo p n
lemma mom {p : ℝ} (h : 0<p) (n : ℕ) : HI (fun x : ℝ => x^n*exp (-p*x^2)) (mo p n*√(π/p)) := …  -- left out, as it's much like another proof
def ga (p : ℝ) (P x : Space) := exp (-p*‖x-P‖^2)
lemma mom3 {p : ℝ} (h : 0<p) (P : Space) (i j k : ℕ) : HI (fun x : Space => (x 0-P 0)^i*(x 1-P 1)^j*(x 2-P 2)^k*ga p P x) (mo p i*mo p j*mo p k*√(π/p)^3) :=
  (((mom h i).xyz (mom h j) (mom h k)).mp (measurePreserving_sub_right volume P)).cg (fun x => by simp only [ga,nsq,mul_add,exp_add,PiLp.sub_apply]; ring) (by ring)
lemma gaI {p : ℝ} (h : 0<p) (P) : HI (ga p P) (√(π/p)^3) := by simpa [mo] using mom3 h P 0 0 0
@[fun_prop] lemma gaS (p P) : Sm (ga p P) := by unfold ga; simp only [nsq,PiLp.sub_apply]; fp
@[fun_prop] lemma gaC (p P) : Continuous (ga p P) := (gaS p P).continuous
lemma gaD (p P k x) : Dv (ee k) (ga p P) x= -2*p*(x k-P k)*ga p P x := by
  unfold ga; simp only [nsq,PiLp.sub_apply]; dv; fin_cases k <;> simp <;> ring
def Wf (c : ℕ → ℝ) (a b : ℝ) := ∑ k ∈ range NK, c k*(exp (-al k*a^2)*exp (-be k*b^2))
def We (e : ℕ) (x : Space) := Wf (cw e) ‖x‖ ‖x-zp (tt e)‖
def qf (e : ℕ) (f : Fn) := ∫ x, (th e/2*kin f x+We e x*f x^2)
class FF0 : Prop where
  h : Facts
variable [FA : FF0]
def f1 := FA.h.1
def f2 := FA.h.2.1
def f3 := FA.h.2.2.1
def f4 := FA.h.2.2.2.1
def f5 := FA.h.2.2.2.2.1
def f6 := FA.h.2.2.2.2.2.1
def f7 := FA.h.2.2.2.2.2.2.1
def f8 := FA.h.2.2.2.2.2.2.2.1
def f9 := FA.h.2.2.2.2.2.2.2.2.1
def f10 := FA.h.2.2.2.2.2.2.2.2.2.1
def f11 := FA.h.2.2.2.2.2.2.2.2.2.2.1
def f12 := FA.h.2.2.2.2.2.2.2.2.2.2.2.1
def f13 := FA.h.2.2.2.2.2.2.2.2.2.2.2.2.1
def f14 := FA.h.2.2.2.2.2.2.2.2.2.2.2.2.2.1
def f15 := FA.h.2.2.2.2.2.2.2.2.2.2.2.2.2.2.1
def f16 := FA.h.2.2.2.2.2.2.2.2.2.2.2.2.2.2.2.1
def f17 := FA.h.2.2.2.2.2.2.2.2.2.2.2.2.2.2.2.2.1
def f18 := FA.h.2.2.2.2.2.2.2.2.2.2.2.2.2.2.2.2.2.1
def f19 := FA.h.2.2.2.2.2.2.2.2.2.2.2.2.2.2.2.2.2.2.1
def f20 := FA.h.2.2.2.2.2.2.2.2.2.2.2.2.2.2.2.2.2.2.2.1
def f21 := FA.h.2.2.2.2.2.2.2.2.2.2.2.2.2.2.2.2.2.2.2.2.1
def f22 := FA.h.2.2.2.2.2.2.2.2.2.2.2.2.2.2.2.2.2.2.2.2.2.1
def f23 := FA.h.2.2.2.2.2.2.2.2.2.2.2.2.2.2.2.2.2.2.2.2.2.2.1
def f24 := FA.h.2.2.2.2.2.2.2.2.2.2.2.2.2.2.2.2.2.2.2.2.2.2.2.1
def f25 := FA.h.2.2.2.2.2.2.2.2.2.2.2.2.2.2.2.2.2.2.2.2.2.2.2.2.1
lemma Wb (e) : ∃ C, ∀ x, ‖We e x‖ ≤ C := by
  refine ⟨∑ k ∈ range NK, ‖cw e k‖,fun x => ?_⟩
  --> x : Space  ⊢ ‖We e x‖ ≤ ∑ k ∈ range NK, ‖cw e k‖
  unfold We Wf; refine norm_sum_le_of_le _ fun k hk => ?_
  --> k : ℕ;  hk : k ∈ range NK
  --> ⊢ ‖cw e k * (rexp (-al k * ‖x‖ ^ 2) * rexp (-be k * ‖x - zp (tt e)‖ ^ 2))‖ ≤ ‖cw e k‖
  obtain ⟨a,b⟩ := f2 k (mem_range.1 hk)
  --> a : 0 ≤ al k;  b : 0 ≤ be k
  rw [norm_mul,← exp_add]; apply mul_le_of_le_one_right (norm_nonneg _)
  --> ⊢ ‖rexp (-al k * ‖x‖ ^ 2 + -be k * ‖x - zp (tt e)‖ ^ 2)‖ ≤ 1
  simp only [norm_eq_abs,abs_exp,exp_le_one_iff]; /-> ⊢ -al k * ‖x‖ ^ 2 + -be k * ‖x - zp (tt e)‖ ^ 2 ≤ 0 -/ nlinarith [sq_nonneg ‖x‖,sq_nonneg ‖x-zp (tt e)‖]
@[fun_prop] lemma Wc (e) : Continuous (We e) := by unfold We Wf; /-> ⊢ Continuous fun x => ∑ k ∈ range NK, cw e k * (rexp (-al k * ‖x‖ ^ 2) * rexp (-be k * ‖x - zp (tt e)‖ ^ 2)) -/ fp
lemma WL (e) {f : Fn} (h : L2 f) : L2 fun x => We e x*f x := by
  obtain ⟨C,k⟩ := Wb e
  --> C : ℝ;  k : ∀ (x : Space), ‖We e x‖ ≤ C
  exact h.of_le_mul (c := C) ((Wc e).aestronglyMeasurable.mul h.1) (.of_forall fun x => by rw [norm_mul]; gcongr; /-> x : Space  ⊢ ‖We e x‖ ≤ C -/ exact k x)
lemma qI (e) {f} (h : Ni f) : HI (fun x => th e/2*kin f x+We e x*f x^2) (qf e f) :=
  ⟨((h.k.hi.mul (th e/2)).add (hip (WL e h.l) h.l)).1.cf fun x => by ring,rfl⟩
end MA
section MB
lemma sI (f : Sp → ℝ) (h : Continuous f := by fun_prop) : HI f (∫ w, f w) := (h.integrable_of_hasCompactSupport (.of_compactSpace f)).hi
lemma sC {f : ℝ → Sp → ℝ} (h : Continuous fun p : ℝ×Sp => f p.1 p.2) : Continuous fun r => ∫ w, f r w := by
  simpa using continuous_parametric_integral_of_continuous (μ := (volume : Measure Sp)) (f := f) h isCompact_univ
@[fun_prop] lemma smL {f} (i j) (h : Sm f) : Sm (Lf i j f) := by unfold Lf; /-> ⊢ ContDiff ℝ ↑⊤ fun x => x.ofLp i * Dv (ee j) f x - x.ofLp j * Dv (ee i) f x -/ fp
lemma sL0 {f : Fn} (h : Sm f) (i j) : ∫ w : Sp, Lf i j f w ≤ 0 := by
  by_contra! H
  --> H : 0 < ∫ (w : ↑Sp), Lf i j f ↑w  ⊢ False
  have c := (smL i j h).continuous
  --> c : Continuous (Lf i j f)
  let u (r : ℝ) := ∫ w : Sp, Lf i j f (r • w.1)
  have cu : Continuous u := sC (by fp)
  obtain ⟨ε,e0,he⟩ := Metric.eventually_nhds_iff.1 (((cu.comp continuous_sqrt).tendsto 1).eventually_const_lt (u := 0) (by simpa [u] using H))
  --> ε : ℝ;  e0 : ε > 0;  he : ∀ ⦃y : ℝ⦄, dist y 1 < ε → 0 < (u ∘ fun x => √x) y
  let g : ContDiffBump (1:ℝ) := ⟨ε/2,ε,by pos,by linarith⟩
  have gs : Sm g := g.contDiff
  have gc := g.continuous
  --> gc : Continuous ↑g
  have g0 (r : ℝ) (h : 1+ε < |r|) : g (r^2)=0 := g.zero_of_le_dist (le_trans (show ε≤r^2-1 by nlinarith [sq_abs r]) (le_abs_self _))
  let G : Fn := fun x => g (x 0^2+x 1^2+x 2^2)
  have Gs : Sm G := by unfold G; /-> ⊢ ContDiff ℝ ↑⊤ fun x => ↑g (x.ofLp 0 ^ 2 + x.ofLp 1 ^ 2 + x.ofLp 2 ^ 2) -/ fp
  have Gc : HasCompactSupport G := .intro (isCompact_closedBall 0 (1+ε)) fun x hx => by simp only [G,← nsq]; /-> x : Space;  hx : x ∉ Metric.closedBall 0 (1 + ε)  ⊢ ↑g (‖x‖ ^ 2) = 0 -/ exact g0 _ (by simpa using hx)
  have fc := h.continuous
  --> fc : Continuous f
  have K (i j : Fin 3) : HI (fun x : Space => x i*G x*Dv (ee j) f x+Dv (ee j) (fun x : Space => x i*G x) x*f x) 0 := by
    have s : Sm fun x : Space => x i*G x := by fp
    have k : HasCompactSupport fun x : Space => x i*G x := Gc.mul_left
    have a : Integrable fun x : Space => x i*G x*Dv (ee j) f x := (s.continuous.mul (ctD h)).integrable_of_hasCompactSupport k.mul_right
    have b : Integrable fun x => Dv (ee j) (fun x : Space => x i*G x) x*f x := ((ctD s).mul fc).integrable_of_hasCompactSupport (csD k).mul_right
    exact (a.hi.add b.hi).cg (fun _ => rfl) (eq_neg_iff_add_eq_zero.1 (integral_mul_fderiv_eq_neg_fderiv_mul_of_integrable b a ((s.continuous.mul fc).integrable_of_hasCompactSupport k.mul_right) (fun x _ => s.df x) fun x _ => h.df x)).symm
  have GD (k x) : Dv (ee k) G x=deriv g (x 0^2+x 1^2+x 2^2)*(2*x k) := by
    rw [Dv_comp (p := g) (by fp) (gs.df _).hasDerivAt]; dv; /-> ⊢ … * (↑2 * x.ofLp 0 ^ (2 - 1) * (ee k).ofLp 0 + ↑2 * x.ofLp 1 ^ (2 - 1) * (ee k).ofLp 1 + ↑2 * x.ofLp 2 ^ (2 - 1) * (ee k).ofLp 2) = deriv (↑g) (x.ofLp 0 ^ 2 + x.ofLp 1 ^ 2 + x.ofLp 2 ^ 2) * (2 * x.ofLp k) -/ fin_cases k <;> simp
  have Z : HI (fun x => g (‖x‖^2)*Lf i j f x) 0 := ((K i j).sub (K j i)).cg (fun x => by
    --> x : Space
    --> ⊢ ↑g (‖x‖ ^ 2) * Lf i j f x = x.ofLp i * G x * Dv (ee j) f x + Dv (ee j) (fun x => x.ofLp i * G x) x * f x - (x.ofLp j * G x * Dv (ee i) f x + Dv (ee i) (fun x => x.ofLp j * G x) x * f x)
    rw [Dv_mul (smX _) Gs,Dv_mul (smX _) Gs,GD,GD]; simp only [Dv_X,ee_ap,Lf,nsq,G,eq_comm (a := i)]; ring) (by simp)
  have P := (polar Z.1).2
  --> P : ∫ (x : Space), ↑g (‖x‖ ^ 2) * Lf i j f x = ∫ (r : ℝ) in Ioi 0, r ^ 2 * ∫ (w : ↑Sp), ↑g (‖r • ↑w‖ ^ 2) * Lf i j f (r • ↑w)
  simp only [Z.2,norm_smul,norm_eq_of_mem_sphere,mul_one,norm_eq_abs,sq_abs,integral_const_mul] at P
  --> P : 0 = ∫ (r : ℝ) in Ioi 0, r ^ 2 * (↑g (r ^ 2) * ∫ (a : ↑Sp), Lf i j f (r • ↑a))
  have c2 : Continuous fun r => r^2*(g (r^2)*u r) := by fp
  have := (setIntegral_eq_zero_iff_of_nonneg_ae (f := fun r => r^2*(g (r^2)*u r)) (ae_restrict_of_forall_mem measurableSet_Ioi fun r (hr : 0<r) => by
    --> r : ℝ;  hr : 0 < r  ⊢ 0 r ≤ (fun r => r ^ 2 * (↑g (r ^ 2) * u r)) r
    by_cases k : dist (r^2) 1<ε
    --> k : dist (r ^ 2) 1 < ε
    · have := he k; simp only [Function.comp,sqrt_sq hr.le] at this; /-> this : 0 < u r -/ exact mul_nonneg (sq_nonneg _) (mul_nonneg g.nonneg this.le)
    --> k : ¬dist (r ^ 2) 1 < ε
    · simp [g.zero_of_le_dist (not_lt.1 k)]) (c2.integrable_of_hasCompactSupport (.intro (isCompact_closedBall 0 (1+ε)) fun x hx => by simp [g0 x (by simpa using hx)])).integrableOn).1 P.symm
  --> this : (fun r => r ^ 2 * (↑g (r ^ 2) * u r)) =ᵐ[volume.restrict (Ioi 0)] 0
  have := Measure.eqOn_open_of_ae_eq this isOpen_Ioi c2.continuousOn continuousOn_const (show (1:ℝ) ∈ Ioi 0 by simp)
  --> this : (fun r => r ^ 2 * (↑g (r ^ 2) * u r)) 1 = 0 1
  simp [u,g.one_of_mem_closedBall (Metric.mem_closedBall_self g.rIn_pos.le)] at this; /-> this : ∫ (w : ↑Sp), Lf i j f ↑w = 0 -/ linarith
def sB (f g : Fn) := ∫ w : Sp, f w*g w
def sE (f g : Fn) := ∑ k : Fin 3, sB (Lf k (k+1) f) (Lf k (k+1) g)
lemma sBI {f g : Fn} (a : Sm f) (b : Sm g) : HI (fun w : Sp => f w*g w) (sB f g) := sI _ ((a.continuous.mul b.continuous).comp continuous_subtype_val)
lemma sBc (f g) : sB f g=sB g f := by simp [sB,mul_comm]
lemma sEc (f g) : sE f g=sE g f := sum_congr rfl fun _ _ => sBc _ _
lemma sBn (f) : 0 ≤ sB f f := integral_nonneg fun _ => mul_self_nonneg _
lemma sL {f g : Fn} (a : Sm f) (b : Sm g) (i j) : sB f (Lf i j g)=-sB (Lf i j f) g := by
  have k := (sBI a (smL i j b)).add (sBI (smL i j a) b)
  --> k : HI (fun x => f ↑x * Lf i j g ↑x + Lf i j f ↑x * g ↑x) (sB f (Lf i j g) + sB (Lf i j f) g)
  have p := sL0 (a.mul b) i j
  --> p : ∫ (w : ↑Sp), Lf i j (fun x => f x * g x) ↑w ≤ 0
  have q := sL0 (a.mul b) j i
  --> q : ∫ (w : ↑Sp), Lf j i (fun x => f x * g x) ↑w ≤ 0
  rw [(k.cf fun x => by unfold Lf; dv; ring).2] at p
  --> p : sB f (Lf i j g) + sB (Lf i j f) g ≤ 0
  rw [((k.mul (-1)).cf fun x => by unfold Lf; dv; ring).2] at q
  --> q : -1 * (sB f (Lf i j g) + sB (Lf i j f) g) ≤ 0
  linarith
def ax (f : Fn) (c : ℝ) (g : Fn) : Fn := fun x => f x-c*g x
@[fun_prop] lemma smA {f g c} (a : Sm f) (b : Sm g) : Sm (ax f c g) := by unfold ax; /-> ⊢ ContDiff ℝ ↑⊤ fun x => f x - c * g x -/ fp
lemma sBa {f g h c} (a : Sm f) (b : Sm g) (d : Sm h) : sB (ax f c g) h=sB f h-c*sB g h := (((sBI a d).sub ((sBI b d).mul c)).cf fun x => by unfold ax; ring).2
lemma sEa {f g h c} (a : Sm f) (b : Sm g) (d : Sm h) : sE (ax f c g) h=sE f h-c*sE g h := by
  simp only [sE,mul_sum,← sum_sub_distrib]; sc k hk
  --> k : Fin 3;  hk : k ∈ Finset.univ
  --> ⊢ sB (Lf k (k + 1) (ax f c g)) (Lf k (k + 1) h) = sB (Lf k (k + 1) f) (Lf k (k + 1) h) - c * sB (Lf k (k + 1) g) (Lf k (k + 1) h)
  rw [← sBa (by fp) (by fp) (by fp)]; congr 1; ext x; unfold Lf ax; dv; /-> x : Space  ⊢ x.ofLp k * (Dv (ee (k + 1)) f x - (0 * g x + c * Dv (ee (k + 1)) g x)) - x.ofLp (k + 1) * (Dv (ee k) f x - (0 * g x + c * Dv (ee k) g x)) = x.ofLp k * Dv (ee (k + 1)) f x - x.ofLp (k + 1) * Dv (ee k) f x - c * (x.ofLp k * Dv (ee (k + 1)) g x - x.ofLp (k + 1) * Dv (ee k) g x) -/ ring
lemma sBr {f g h c} (a : Sm f) (b : Sm g) (d : Sm h) : sB h (ax f c g)=sB h f-c*sB h g := by simp only [sBc h,sBa a b d]
def mn (a b c : ℕ) : Fn := fun x => x 0^a*x 1^b*x 2^c
@[fun_prop] lemma smM (a b c) : Sm (mn a b c) := by unfold mn; fp
lemma sEm (a b c : ℕ) {g} (h : Sm g) : sE (mn a b c) g=(a+b+c)*(a+b+c+1)*sB (mn a b c) g-(a*(a-1)*sB (mn (a-2) b c) g+b*(b-1)*sB (mn a (b-2) c) g+c*(c-1)*sB (mn a b (c-2)) g) := by
  have I (a b c) := sBI (smM a b c) h
  --> I : ∀ (a b c : ℕ), HI (fun w => mn a b c ↑w * g ↑w) (sB (mn a b c) g)
  refine HI.eq (HI.all fun k => ((sBI (smL k (k+1) (smL k (k+1) (smM a b c))) h).mul (-1)).cg (fun _ => rfl) (by rw [sL (by fp) h]; ring)) (((I _ _ _).mul _).sub ((((I _ _ _).mul _).add ((I _ _ _).mul _)).add ((I _ _ _).mul _))) fun w => ?_
  --> w : ↑Sp
  --> ⊢ ∑ i, -1 * (Lf i (i + 1) (Lf i (i + 1) (mn a b c)) ↑w * g ↑w) = (↑a + ↑b + ↑c) * (↑a + ↑b + ↑c + 1) * (mn a b c ↑w * g ↑w) - (↑a * (↑a - 1) * (mn (a - 2) b c ↑w * g ↑w) + ↑b * (↑b - 1) * (mn a (b - 2) c ↑w * g ↑w) + ↑c * (↑c - 1) * (mn a b (c - 2) ↑w * g ↑w))
  rw [show ∀ x y : ℝ, x-y=x-y*(w.1 0^2+w.1 1^2+w.1 2^2) by simp [sp1]]
  --> ⊢ … = … - … * ((↑w).ofLp 0 ^ 2 + (↑w).ofLp 1 ^ 2 + (↑w).ofLp 2 ^ 2)
  simp only [Fin.sum_univ_three]; unfold Lf mn; dv
  simp
  rcases a with _|_|a <;> rcases b with _|_|b <;> rcases c with _|_|c <;> simp [-mul_eq_mul_left_iff,-mul_eq_mul_right_iff] <;> ring
def sM (a b c) := ∫ w : Sp, mn a b c w
lemma sMM (a b c d e f) : sB (mn a b c) (mn d e f)=sM (a+d) (b+e) (c+f) := by unfold sB sM mn; ic x; /-> x : ↑Sp  ⊢ (↑x).ofLp 0 ^ a * (↑x).ofLp 1 ^ b * (↑x).ofLp 2 ^ c * ((↑x).ofLp 0 ^ d * (↑x).ofLp 1 ^ e * (↑x).ofLp 2 ^ f) = (↑x).ofLp 0 ^ (a + d) * (↑x).ofLp 1 ^ (b + e) * (↑x).ofLp 2 ^ (c + f) -/ ring
lemma sMv (a b c : ℕ) : sM a b c=if a+b+c=0 then 4*π else ((a*(a-1)*sM (a-2) b c+b*(b-1)*sM a (b-2) c+c*(c-1)*sM a b (c-2)))/((a+b+c)*(a+b+c+1)) := by
  split_ifs with h
  --> h : a + b + c = 0  ⊢ sM a b c = 4 * π
  · obtain ⟨rfl,rfl,rfl⟩ : a=0 ∧ b=0 ∧ c=0 := by omega
    --> ⊢ sM 0 0 0 = 4 * π
    simp [sM,mn,spv]
  --> h : ¬a + b + c = 0  ⊢ sM a b c = …
  have k := sEm a b c (smM 0 0 0)
  --> k : sE (mn a b c) (mn 0 0 0) = (↑a + ↑b + ↑c) * (↑a + ↑b + ↑c + 1) * sB (mn a b c) (mn 0 0 0) - (↑a * (↑a - 1) * sB (mn (a - 2) b c) (mn 0 0 0) + ↑b * (↑b - 1) * sB (mn a (b - 2) c) (mn 0 0 0) + ↑c * (↑c - 1) * sB (mn a b (c - 2)) (mn 0 0 0))
  rw [sEc,sEm _ _ _ (smM _ _ _)] at k
  --> k : (↑0 + ↑0 + ↑0) * (↑0 + ↑0 + ↑0 + 1) * sB (mn 0 0 0) (mn a b c) - (↑0 * (↑0 - 1) * sB (mn (0 - 2) 0 0) (mn a b c) + ↑0 * (↑0 - 1) * sB (mn 0 (0 - 2) 0) (mn a b c) + ↑0 * (↑0 - 1) * sB (mn 0 0 (0 - 2)) (mn a b c)) = …
  simp [sMM] at k
  --> k : 0 = (↑a + ↑b + ↑c) * (↑a + ↑b + ↑c + 1) * sM a b c - (↑a * (↑a - 1) * sM (a - 2) b c + ↑b * (↑b - 1) * sM a (b - 2) c + ↑c * (↑c - 1) * sM a b (c - 2))
  have : (0:ℝ)<a+b+c := by exact_mod_cast Nat.pos_of_ne_zero h
  rw [eq_div_iff (by pos)]; /-> ⊢ sM a b c * … = ↑a * (↑a - 1) * sM (a - 2) b c + ↑b * (↑b - 1) * sM a (b - 2) c + ↑c * (↑c - 1) * sM a b (c - 2) -/ linarith
def YY : ℕ → Fn
  | 0 => mn 0 0 0 | 1 => mn 1 0 0 | 2 => mn 0 1 0 | 3 => mn 0 0 1 | 4 => mn 1 1 0 | 5 => mn 1 0 1 | 6 => mn 0 1 1
  | 7 => ax (mn 2 0 0) 1 (mn 0 2 0) | _ => ax (mn 0 0 0) 3 (mn 0 0 2)
@[fun_prop] lemma smY (j) : Sm (YY j) := by unfold YY; /-> ⊢ ContDiff ℝ (↑⊤) (match (motive := ℕ → Space → ℝ) j with | 0 => mn 0 0 0 | 1 => mn 1 0 0 | 2 => mn 0 1 0 | 3 => mn 0 0 1 | 4 => mn 1 1 0 | 5 => mn 1 0 1 | 6 => mn 0 1 1 | 7 => ax (mn 2 0 0) 1 (mn 0 2 0) | x => ax (mn 0 0 0) 3 (mn 0 0 2)) -/ split <;> fp
def la (j : ℕ) : ℝ := ll j*(ll j+1)
def nY (j) := sB (YY j) (YY j)
lemma YE {j g} (hj : j<9) (h : Sm g) : sE (YY j) g=la j*sB (YY j) g := by
  interval_cases j <;> simp only [YY,sEa (smM _ _ _) (smM _ _ _) h,sBa (smM _ _ _) (smM _ _ _) h,sEm _ _ _ h] <;> norm_num [la,ll] <;> ring
lemma YO {i j} (hi : i<9) (hj : j<9) : if i=j then 0<sB (YY i) (YY j) else sB (YY i) (YY j)=0 := by
  have m000 : sM 0 0 0=4*π/1 := by rw [sMv]; /-> ⊢ (if 0 + 0 + 0 = 0 then 4 * π else (↑0 * (↑0 - 1) * sM (0 - 2) 0 0 + ↑0 * (↑0 - 1) * sM 0 (0 - 2) 0 + ↑0 * (↑0 - 1) * sM 0 0 (0 - 2)) / ((↑0 + ↑0 + ↑0) * (↑0 + ↑0 + ↑0 + 1))) = 4 * π / 1 -/ norm_num [] <;> ring
  have m001 : sM 0 0 1=0 := by rw [sMv]; /-> ⊢ (if 0 + 0 + 1 = 0 then 4 * π else (↑0 * (↑0 - 1) * sM (0 - 2) 0 1 + ↑0 * (↑0 - 1) * sM 0 (0 - 2) 1 + ↑1 * (↑1 - 1) * sM 0 0 (1 - 2)) / ((↑0 + ↑0 + ↑1) * (↑0 + ↑0 + ↑1 + 1))) = 0 -/ norm_num [] <;> ring
  have m010 : sM 0 1 0=0 := by rw [sMv]; /-> ⊢ (if 0 + 1 + 0 = 0 then 4 * π else (↑0 * (↑0 - 1) * sM (0 - 2) 1 0 + ↑1 * (↑1 - 1) * sM 0 (1 - 2) 0 + ↑0 * (↑0 - 1) * sM 0 1 (0 - 2)) / ((↑0 + ↑1 + ↑0) * (↑0 + ↑1 + ↑0 + 1))) = 0 -/ norm_num [] <;> ring
  have m100 : sM 1 0 0=0 := by rw [sMv]; /-> ⊢ (if 1 + 0 + 0 = 0 then 4 * π else (↑1 * (↑1 - 1) * sM (1 - 2) 0 0 + ↑0 * (↑0 - 1) * sM 1 (0 - 2) 0 + ↑0 * (↑0 - 1) * sM 1 0 (0 - 2)) / ((↑1 + ↑0 + ↑0) * (↑1 + ↑0 + ↑0 + 1))) = 0 -/ norm_num [] <;> ring
  have m002 : sM 0 0 2=4*π/3 := by rw [sMv]; /-> ⊢ (if 0 + 0 + 2 = 0 then 4 * π else (↑0 * (↑0 - 1) * sM (0 - 2) 0 2 + ↑0 * (↑0 - 1) * sM 0 (0 - 2) 2 + ↑2 * (↑2 - 1) * sM 0 0 (2 - 2)) / ((↑0 + ↑0 + ↑2) * (↑0 + ↑0 + ↑2 + 1))) = 4 * π / 3 -/ norm_num [m000] <;> ring
  have m011 : sM 0 1 1=0 := by rw [sMv]; /-> ⊢ (if 0 + 1 + 1 = 0 then 4 * π else (↑0 * (↑0 - 1) * sM (0 - 2) 1 1 + ↑1 * (↑1 - 1) * sM 0 (1 - 2) 1 + ↑1 * (↑1 - 1) * sM 0 1 (1 - 2)) / ((↑0 + ↑1 + ↑1) * (↑0 + ↑1 + ↑1 + 1))) = 0 -/ norm_num [m000] <;> ring
  have m020 : sM 0 2 0=4*π/3 := by rw [sMv]; /-> ⊢ (if 0 + 2 + 0 = 0 then 4 * π else (↑0 * (↑0 - 1) * sM (0 - 2) 2 0 + ↑2 * (↑2 - 1) * sM 0 (2 - 2) 0 + ↑0 * (↑0 - 1) * sM 0 2 (0 - 2)) / ((↑0 + ↑2 + ↑0) * (↑0 + ↑2 + ↑0 + 1))) = 4 * π / 3 -/ norm_num [m000] <;> ring
  have m101 : sM 1 0 1=0 := by rw [sMv]; /-> ⊢ (if 1 + 0 + 1 = 0 then 4 * π else (↑1 * (↑1 - 1) * sM (1 - 2) 0 1 + ↑0 * (↑0 - 1) * sM 1 (0 - 2) 1 + ↑1 * (↑1 - 1) * sM 1 0 (1 - 2)) / ((↑1 + ↑0 + ↑1) * (↑1 + ↑0 + ↑1 + 1))) = 0 -/ norm_num [m000] <;> ring
  have m110 : sM 1 1 0=0 := by rw [sMv]; /-> ⊢ (if 1 + 1 + 0 = 0 then 4 * π else (↑1 * (↑1 - 1) * sM (1 - 2) 1 0 + ↑1 * (↑1 - 1) * sM 1 (1 - 2) 0 + ↑0 * (↑0 - 1) * sM 1 1 (0 - 2)) / ((↑1 + ↑1 + ↑0) * (↑1 + ↑1 + ↑0 + 1))) = 0 -/ norm_num [m000] <;> ring
  have m200 : sM 2 0 0=4*π/3 := by rw [sMv]; /-> ⊢ (if 2 + 0 + 0 = 0 then 4 * π else (↑2 * (↑2 - 1) * sM (2 - 2) 0 0 + ↑0 * (↑0 - 1) * sM 2 (0 - 2) 0 + ↑0 * (↑0 - 1) * sM 2 0 (0 - 2)) / ((↑2 + ↑0 + ↑0) * (↑2 + ↑0 + ↑0 + 1))) = 4 * π / 3 -/ norm_num [m000] <;> ring
  have m003 : sM 0 0 3=0 := by rw [sMv]; /-> ⊢ (if 0 + 0 + 3 = 0 then 4 * π else (↑0 * (↑0 - 1) * sM (0 - 2) 0 3 + ↑0 * (↑0 - 1) * sM 0 (0 - 2) 3 + ↑3 * (↑3 - 1) * sM 0 0 (3 - 2)) / ((↑0 + ↑0 + ↑3) * (↑0 + ↑0 + ↑3 + 1))) = 0 -/ norm_num [m001,m010,m100] <;> ring
  have m012 : sM 0 1 2=0 := by rw [sMv]; /-> ⊢ (if 0 + 1 + 2 = 0 then 4 * π else (↑0 * (↑0 - 1) * sM (0 - 2) 1 2 + ↑1 * (↑1 - 1) * sM 0 (1 - 2) 2 + ↑2 * (↑2 - 1) * sM 0 1 (2 - 2)) / ((↑0 + ↑1 + ↑2) * (↑0 + ↑1 + ↑2 + 1))) = 0 -/ norm_num [m001,m010,m100] <;> ring
  have m021 : sM 0 2 1=0 := by rw [sMv]; /-> ⊢ (if 0 + 2 + 1 = 0 then 4 * π else (↑0 * (↑0 - 1) * sM (0 - 2) 2 1 + ↑2 * (↑2 - 1) * sM 0 (2 - 2) 1 + ↑1 * (↑1 - 1) * sM 0 2 (1 - 2)) / ((↑0 + ↑2 + ↑1) * (↑0 + ↑2 + ↑1 + 1))) = 0 -/ norm_num [m001,m010,m100] <;> ring
  have m030 : sM 0 3 0=0 := by rw [sMv]; /-> ⊢ (if 0 + 3 + 0 = 0 then 4 * π else (↑0 * (↑0 - 1) * sM (0 - 2) 3 0 + ↑3 * (↑3 - 1) * sM 0 (3 - 2) 0 + ↑0 * (↑0 - 1) * sM 0 3 (0 - 2)) / ((↑0 + ↑3 + ↑0) * (↑0 + ↑3 + ↑0 + 1))) = 0 -/ norm_num [m001,m010,m100] <;> ring
  have m102 : sM 1 0 2=0 := by rw [sMv]; /-> ⊢ (if 1 + 0 + 2 = 0 then 4 * π else (↑1 * (↑1 - 1) * sM (1 - 2) 0 2 + ↑0 * (↑0 - 1) * sM 1 (0 - 2) 2 + ↑2 * (↑2 - 1) * sM 1 0 (2 - 2)) / ((↑1 + ↑0 + ↑2) * (↑1 + ↑0 + ↑2 + 1))) = 0 -/ norm_num [m001,m010,m100] <;> ring
  have m111 : sM 1 1 1=0 := by rw [sMv]; /-> ⊢ (if 1 + 1 + 1 = 0 then 4 * π else (↑1 * (↑1 - 1) * sM (1 - 2) 1 1 + ↑1 * (↑1 - 1) * sM 1 (1 - 2) 1 + ↑1 * (↑1 - 1) * sM 1 1 (1 - 2)) / ((↑1 + ↑1 + ↑1) * (↑1 + ↑1 + ↑1 + 1))) = 0 -/ norm_num [m001,m010,m100] <;> ring
  have m120 : sM 1 2 0=0 := by rw [sMv]; /-> ⊢ (if 1 + 2 + 0 = 0 then 4 * π else (↑1 * (↑1 - 1) * sM (1 - 2) 2 0 + ↑2 * (↑2 - 1) * sM 1 (2 - 2) 0 + ↑0 * (↑0 - 1) * sM 1 2 (0 - 2)) / ((↑1 + ↑2 + ↑0) * (↑1 + ↑2 + ↑0 + 1))) = 0 -/ norm_num [m001,m010,m100] <;> ring
  have m201 : sM 2 0 1=0 := by rw [sMv]; /-> ⊢ (if 2 + 0 + 1 = 0 then 4 * π else (↑2 * (↑2 - 1) * sM (2 - 2) 0 1 + ↑0 * (↑0 - 1) * sM 2 (0 - 2) 1 + ↑1 * (↑1 - 1) * sM 2 0 (1 - 2)) / ((↑2 + ↑0 + ↑1) * (↑2 + ↑0 + ↑1 + 1))) = 0 -/ norm_num [m001,m010,m100] <;> ring
  have m210 : sM 2 1 0=0 := by rw [sMv]; /-> ⊢ (if 2 + 1 + 0 = 0 then 4 * π else (↑2 * (↑2 - 1) * sM (2 - 2) 1 0 + ↑1 * (↑1 - 1) * sM 2 (1 - 2) 0 + ↑0 * (↑0 - 1) * sM 2 1 (0 - 2)) / ((↑2 + ↑1 + ↑0) * (↑2 + ↑1 + ↑0 + 1))) = 0 -/ norm_num [m001,m010,m100] <;> ring
  have m300 : sM 3 0 0=0 := by rw [sMv]; /-> ⊢ (if 3 + 0 + 0 = 0 then 4 * π else (↑3 * (↑3 - 1) * sM (3 - 2) 0 0 + ↑0 * (↑0 - 1) * sM 3 (0 - 2) 0 + ↑0 * (↑0 - 1) * sM 3 0 (0 - 2)) / ((↑3 + ↑0 + ↑0) * (↑3 + ↑0 + ↑0 + 1))) = 0 -/ norm_num [m001,m010,m100] <;> ring
  have m004 : sM 0 0 4=4*π/5 := by rw [sMv]; /-> ⊢ (if 0 + 0 + 4 = 0 then 4 * π else (↑0 * (↑0 - 1) * sM (0 - 2) 0 4 + ↑0 * (↑0 - 1) * sM 0 (0 - 2) 4 + ↑4 * (↑4 - 1) * sM 0 0 (4 - 2)) / ((↑0 + ↑0 + ↑4) * (↑0 + ↑0 + ↑4 + 1))) = 4 * π / 5 -/ norm_num [m002,m011,m020,m101,m110,m200] <;> ring
  have m013 : sM 0 1 3=0 := by rw [sMv]; /-> ⊢ (if 0 + 1 + 3 = 0 then 4 * π else (↑0 * (↑0 - 1) * sM (0 - 2) 1 3 + ↑1 * (↑1 - 1) * sM 0 (1 - 2) 3 + ↑3 * (↑3 - 1) * sM 0 1 (3 - 2)) / ((↑0 + ↑1 + ↑3) * (↑0 + ↑1 + ↑3 + 1))) = 0 -/ norm_num [m002,m011,m020,m101,m110,m200] <;> ring
  have m022 : sM 0 2 2=4*π/15 := by rw [sMv]; /-> ⊢ (if 0 + 2 + 2 = 0 then 4 * π else (↑0 * (↑0 - 1) * sM (0 - 2) 2 2 + ↑2 * (↑2 - 1) * sM 0 (2 - 2) 2 + ↑2 * (↑2 - 1) * sM 0 2 (2 - 2)) / ((↑0 + ↑2 + ↑2) * (↑0 + ↑2 + ↑2 + 1))) = 4 * π / 15 -/ norm_num [m002,m011,m020,m101,m110,m200] <;> ring
  have m031 : sM 0 3 1=0 := by rw [sMv]; /-> ⊢ (if 0 + 3 + 1 = 0 then 4 * π else (↑0 * (↑0 - 1) * sM (0 - 2) 3 1 + ↑3 * (↑3 - 1) * sM 0 (3 - 2) 1 + ↑1 * (↑1 - 1) * sM 0 3 (1 - 2)) / ((↑0 + ↑3 + ↑1) * (↑0 + ↑3 + ↑1 + 1))) = 0 -/ norm_num [m002,m011,m020,m101,m110,m200] <;> ring
  have m040 : sM 0 4 0=4*π/5 := by rw [sMv]; /-> ⊢ (if 0 + 4 + 0 = 0 then 4 * π else (↑0 * (↑0 - 1) * sM (0 - 2) 4 0 + ↑4 * (↑4 - 1) * sM 0 (4 - 2) 0 + ↑0 * (↑0 - 1) * sM 0 4 (0 - 2)) / ((↑0 + ↑4 + ↑0) * (↑0 + ↑4 + ↑0 + 1))) = 4 * π / 5 -/ norm_num [m002,m011,m020,m101,m110,m200] <;> ring
  have m103 : sM 1 0 3=0 := by rw [sMv]; /-> ⊢ (if 1 + 0 + 3 = 0 then 4 * π else (↑1 * (↑1 - 1) * sM (1 - 2) 0 3 + ↑0 * (↑0 - 1) * sM 1 (0 - 2) 3 + ↑3 * (↑3 - 1) * sM 1 0 (3 - 2)) / ((↑1 + ↑0 + ↑3) * (↑1 + ↑0 + ↑3 + 1))) = 0 -/ norm_num [m002,m011,m020,m101,m110,m200] <;> ring
  have m112 : sM 1 1 2=0 := by rw [sMv]; /-> ⊢ (if 1 + 1 + 2 = 0 then 4 * π else (↑1 * (↑1 - 1) * sM (1 - 2) 1 2 + ↑1 * (↑1 - 1) * sM 1 (1 - 2) 2 + ↑2 * (↑2 - 1) * sM 1 1 (2 - 2)) / ((↑1 + ↑1 + ↑2) * (↑1 + ↑1 + ↑2 + 1))) = 0 -/ norm_num [m002,m011,m020,m101,m110,m200] <;> ring
  have m121 : sM 1 2 1=0 := by rw [sMv]; /-> ⊢ (if 1 + 2 + 1 = 0 then 4 * π else (↑1 * (↑1 - 1) * sM (1 - 2) 2 1 + ↑2 * (↑2 - 1) * sM 1 (2 - 2) 1 + ↑1 * (↑1 - 1) * sM 1 2 (1 - 2)) / ((↑1 + ↑2 + ↑1) * (↑1 + ↑2 + ↑1 + 1))) = 0 -/ norm_num [m002,m011,m020,m101,m110,m200] <;> ring
  have m130 : sM 1 3 0=0 := by rw [sMv]; /-> ⊢ (if 1 + 3 + 0 = 0 then 4 * π else (↑1 * (↑1 - 1) * sM (1 - 2) 3 0 + ↑3 * (↑3 - 1) * sM 1 (3 - 2) 0 + ↑0 * (↑0 - 1) * sM 1 3 (0 - 2)) / ((↑1 + ↑3 + ↑0) * (↑1 + ↑3 + ↑0 + 1))) = 0 -/ norm_num [m002,m011,m020,m101,m110,m200] <;> ring
  have m202 : sM 2 0 2=4*π/15 := by rw [sMv]; /-> ⊢ (if 2 + 0 + 2 = 0 then 4 * π else (↑2 * (↑2 - 1) * sM (2 - 2) 0 2 + ↑0 * (↑0 - 1) * sM 2 (0 - 2) 2 + ↑2 * (↑2 - 1) * sM 2 0 (2 - 2)) / ((↑2 + ↑0 + ↑2) * (↑2 + ↑0 + ↑2 + 1))) = 4 * π / 15 -/ norm_num [m002,m011,m020,m101,m110,m200] <;> ring
  have m211 : sM 2 1 1=0 := by rw [sMv]; /-> ⊢ (if 2 + 1 + 1 = 0 then 4 * π else (↑2 * (↑2 - 1) * sM (2 - 2) 1 1 + ↑1 * (↑1 - 1) * sM 2 (1 - 2) 1 + ↑1 * (↑1 - 1) * sM 2 1 (1 - 2)) / ((↑2 + ↑1 + ↑1) * (↑2 + ↑1 + ↑1 + 1))) = 0 -/ norm_num [m002,m011,m020,m101,m110,m200] <;> ring
  have m220 : sM 2 2 0=4*π/15 := by rw [sMv]; /-> ⊢ (if 2 + 2 + 0 = 0 then 4 * π else (↑2 * (↑2 - 1) * sM (2 - 2) 2 0 + ↑2 * (↑2 - 1) * sM 2 (2 - 2) 0 + ↑0 * (↑0 - 1) * sM 2 2 (0 - 2)) / ((↑2 + ↑2 + ↑0) * (↑2 + ↑2 + ↑0 + 1))) = 4 * π / 15 -/ norm_num [m002,m011,m020,m101,m110,m200] <;> ring
  have m301 : sM 3 0 1=0 := by rw [sMv]; /-> ⊢ (if 3 + 0 + 1 = 0 then 4 * π else (↑3 * (↑3 - 1) * sM (3 - 2) 0 1 + ↑0 * (↑0 - 1) * sM 3 (0 - 2) 1 + ↑1 * (↑1 - 1) * sM 3 0 (1 - 2)) / ((↑3 + ↑0 + ↑1) * (↑3 + ↑0 + ↑1 + 1))) = 0 -/ norm_num [m002,m011,m020,m101,m110,m200] <;> ring
  have m310 : sM 3 1 0=0 := by rw [sMv]; /-> ⊢ (if 3 + 1 + 0 = 0 then 4 * π else (↑3 * (↑3 - 1) * sM (3 - 2) 1 0 + ↑1 * (↑1 - 1) * sM 3 (1 - 2) 0 + ↑0 * (↑0 - 1) * sM 3 1 (0 - 2)) / ((↑3 + ↑1 + ↑0) * (↑3 + ↑1 + ↑0 + 1))) = 0 -/ norm_num [m002,m011,m020,m101,m110,m200] <;> ring
  have m400 : sM 4 0 0=4*π/5 := by rw [sMv]; /-> ⊢ (if 4 + 0 + 0 = 0 then 4 * π else (↑4 * (↑4 - 1) * sM (4 - 2) 0 0 + ↑0 * (↑0 - 1) * sM 4 (0 - 2) 0 + ↑0 * (↑0 - 1) * sM 4 0 (0 - 2)) / ((↑4 + ↑0 + ↑0) * (↑4 + ↑0 + ↑0 + 1))) = 4 * π / 5 -/ norm_num [m002,m011,m020,m101,m110,m200] <;> ring
  interval_cases i <;> interval_cases j <;> simp only [YY,sBa (smM _ _ _) (smM _ _ _) (smM _ _ _),sBr (smM _ _ _) (smM _ _ _) (smM _ _ _),sBr (smM _ _ _) (smM _ _ _) (smA (smM _ _ _) (smM _ _ _)),sMM] <;> norm_num [m000,m001,m010,m100,m002,m011,m020,m101,m110,m200,m003,m012,m021,m030,m102,m111,m120,m201,m210,m300,m004,m013,m022,m031,m040,m103,m112,m121,m130,m202,m211,m220,m301,m310,m400] <;> linarith only [pi_pos]
lemma nYp {j} (h : j<9) : 0<nY j := by simpa [nY] using YO h h
lemma Ysum {i} (h : i<9) (c : ℕ → ℝ) : ∑ j ∈ range 9, c j*(sB (YY j) (YY i)/nY j)=c i := by
  rw [Finset.sum_eq_single_of_mem i (mem_range.2 h),← nY,div_self (nYp h).ne',mul_one]
  --> ⊢ ∀ b ∈ range 9, b ≠ i → c b * (sB (YY b) (YY i) / nY b) = 0
  intro j hj n; have := YO (mem_range.1 hj) h; /-> j : ℕ;  hj : j ∈ range 9;  n : j ≠ i;  this : if j = i then 0 < sB (YY j) (YY i) else sB (YY j) (YY i) = 0  ⊢ c j * (sB (YY j) (YY i) / nY j) = 0 -/ simp_all
lemma bessel {f} (h : Sm f) : ∑ j ∈ range 9, sB (YY j) f^2/nY j ≤ sB f f := by
  let c j := sB (YY j) f
  let p : Fn := fun x => ∑ j ∈ range 9, c j/nY j*YY j x
  have s : Sm p := by unfold p; /-> ⊢ ContDiff ℝ ↑⊤ fun x => ∑ j ∈ range 9, c j / nY j * YY j x -/ fp
  have k {g} (h : Sm g) : sB p g=∑ j ∈ range 9, c j*(sB (YY j) g/nY j) := ((HI.sum (range 9) fun j _ => (sBI (smY j) h).mul (c j/nY j)).cg (by simp [p,sum_mul,mul_assoc]) (by sc j hj; ring)).2
  have a : sB p p=sB p f := by rw [k s,k h]; sc j hj; /-> j : ℕ;  hj : j ∈ range 9  ⊢ c j * (sB (YY j) p / nY j) = c j * (sB (YY j) f / nY j) -/ rw [sBc _ p,k (smY j),Ysum (mem_range.1 hj)]
  have b : ∑ j ∈ range 9, sB (YY j) f^2/nY j=sB p f := by rw [k h]; sc j hj; simp only [c]; /-> j : ℕ;  hj : j ∈ range 9  ⊢ sB (YY j) f ^ 2 / nY j = sB (YY j) f * (sB (YY j) f / nY j) -/ ring
  have := sBn (ax f 1 p)
  --> this : 0 ≤ sB (ax f 1 p) (ax f 1 p)
  rw [sBa h s (smA h s),sBr h s h,sBr h s s,sBc f p] at this; /-> this : 0 ≤ sB f f - 1 * sB p f - 1 * (sB p f - 1 * sB p p) -/ linarith
def sG (f g : Fn) := sE f g-12*sB f g+∑ j ∈ range 9, (12-la j)*sB (YY j) g*(sB (YY j) f/nY j)
lemma sGc (f g) : sG f g=sG g f := by unfold sG; rw [sEc,sBc f]; congr 1; sc j hj; /-> j : ℕ;  hj : j ∈ range 9  ⊢ (12 - la j) * sB (YY j) g * (sB (YY j) f / nY j) = (12 - la j) * sB (YY j) f * (sB (YY j) g / nY j) -/ ring
lemma sGa {f g h c} (a : Sm f) (b : Sm g) (d : Sm h) : sG (ax f c g) h=sG f h-c*sG g h := by
  simp only [sG,sEa a b d,sBa a b d,sBr a b (smY _),Finset.sum_range_succ,Finset.sum_range_zero]; ring
def Pe (s : Set Fn) (g : Fn) := Sm g ∧ ∀ p ∈ s, sB p g=0
def Good (s : Set Fn) := (∀ p ∈ s, Sm p) ∧ ∀ f, Sm f → ∃ g, Pe s g ∧ sG g g ≤ sG f f ∧ ∀ h, Pe s h → sB f h=sB g h ∧ sG f h=sG g h
lemma Good.step {s m l} (G : Good s) (hm : Sm m) (l0 : 0 ≤ l) (H : ∀ g, Pe s g → sG m g=l*sB m g) : Good (insert m s) := by
  refine ⟨Set.forall_mem_insert.2 ⟨hm,G.1⟩,fun f hf => ?_⟩
  --> f : Space → ℝ;  hf : ContDiff ℝ (↑⊤) f
  --> ⊢ ∃ g, Pe (insert m s) g ∧ sG g g ≤ sG f f ∧ ∀ (h : Space → ℝ), Pe (insert m s) h → sB f h = sB g h ∧ sG f h = sG g h
  obtain ⟨d,d1,-,d2⟩ := G.2 m hm
  --> d : Space → ℝ;  d1 : Pe s d;  d2 : ∀ (h : Space → ℝ), Pe s h → sB m h = sB d h ∧ sG m h = sG d h
  obtain ⟨g,g1,g2,g3⟩ := G.2 f hf
  --> g : Space → ℝ;  g1 : Pe s g;  g2 : sG g g ≤ sG f f
  --> g3 : ∀ (h : Space → ℝ), Pe s h → sB f h = sB g h ∧ sG f h = sG g h
  have E (h) (k : Pe s h) : sG d h=l*sB d h := by rw [← (d2 h k).1,← (d2 h k).2,H h k]
  obtain ⟨c,hc⟩ : ∃ c, sB d g=c*sB d d := by
    by_cases z : sB d d=0
    --> z : sB d d = 0
    · have := discrim_le_zero (a := 0) (b := -2*sB d g) (c := sB g g) fun c => by
        --> c : ℝ  ⊢ 0 ≤ 0 * (c * c) + -2 * sB d g * c + sB g g
        have := sBn (ax g c d)
        --> this : 0 ≤ sB (ax g c d) (ax g c d)
        rw [sBa g1.1 d1.1 (smA g1.1 d1.1),sBr g1.1 d1.1 g1.1,sBr g1.1 d1.1 d1.1,sBc g d,z] at this; /-> this : 0 ≤ sB g g - c * sB d g - c * (sB d g - c * 0) -/ linarith
      --> this : discrim 0 (-2 * sB d g) (sB g g) ≤ 0
      exact ⟨0,by simpa [discrim] using this⟩
    --> z : ¬sB d d = 0
    · exact ⟨_,(div_mul_cancel₀ _ z).symm⟩
  have P : Pe s (ax g c d) := ⟨smA g1.1 d1.1,fun p hp => by simp [sBr g1.1 d1.1 (G.1 p hp),g1.2 p hp,d1.2 p hp]⟩
  have Z : sB d (ax g c d)=0 := by rw [sBr g1.1 d1.1 d1.1,hc,sub_self]
  refine ⟨_,⟨P.1,Set.forall_mem_insert.2 ⟨(d2 _ P).1.trans Z,P.2⟩⟩,?_,fun h k => ?_⟩
  --> ⊢ sG (ax g c d) (ax g c d) ≤ sG f f
  · rw [sGa g1.1 d1.1 P.1,E _ P,Z,sGc,sGa g1.1 d1.1 g1.1,E _ g1,hc]
    --> ⊢ sG g g - c * (l * (c * sB d d)) - c * (l * 0) ≤ sG f f
    nlinarith [mul_nonneg (mul_nonneg l0 (sq_nonneg c)) (sBn d)]
  --> h : Space → ℝ;  k : Pe (insert m s) h  ⊢ sB f h = sB (ax g c d) h ∧ sG f h = sG (ax g c d) h
  · have q : Pe s h := ⟨k.1,fun p hp => k.2 p (.inr hp)⟩
    simpa [sGa g1.1 d1.1 k.1,sBa g1.1 d1.1 k.1,E h q,← (d2 h q).1,k.2 m (.inl rfl)] using g3 h q
lemma Good.un {s t : Set Fn} (G : Good s) (F : t.Finite) : (∀ m ∈ t, Sm m ∧ ∃ l, 0 ≤ l ∧ ∀ g, Pe s g → sG m g=l*sB m g) → Good (t ∪ s) := by
  induction t,F using Set.Finite.induction_on with
  --> ⊢ (∀ m ∈ ∅, ContDiff ℝ (↑⊤) m ∧ ∃ l, 0 ≤ l ∧ ∀ (g : Space → ℝ), Pe s g → sG m g = l * sB m g) → Good (∅ ∪ s)
  | empty => simpa
  | insert _ _ ih =>
    --> a✝¹ : Space → ℝ;  a✝ : a✝¹ ∉ s✝;  hs✝ : s✝.Finite
    --> ih : (∀ m ∈ s✝, ContDiff ℝ (↑⊤) m ∧ ∃ l, 0 ≤ l ∧ ∀ (g : Space → ℝ), Pe s g → sG m g = l * sB m g) → Good (s✝ ∪ s)
    --> ⊢ (∀ m ∈ insert a✝¹ s✝, …) → Good (insert a✝¹ s✝ ∪ s)
    rw [Set.forall_mem_insert,Set.insert_union]; rintro ⟨⟨a,l,b,c⟩,d⟩
    --> d : ∀ x ∈ s✝, ContDiff ℝ (↑⊤) x ∧ ∃ l, 0 ≤ l ∧ ∀ (g : Space → ℝ), Pe s g → sG x g = l * sB x g
    --> a : ContDiff ℝ (↑⊤) a✝¹;  l : ℝ;  b : 0 ≤ l;  c : ∀ (g : Space → ℝ), Pe s g → sG a✝¹ g = l * sB a✝¹ g
    --> ⊢ Good (insert a✝¹ (s✝ ∪ s))
    exact (ih d).step a b fun g k => c g ⟨k.1,fun p hp => k.2 p (.inr hp)⟩
lemma goodN (n) : ∃ s, Good s ∧ (∀ j<9, YY j ∈ s) ∧ ∀ a b c, a+b+c<n → mn a b c ∈ s := by
  induction n with
  | zero =>
    --> ⊢ ∃ s, Good s ∧ (∀ j < 9, YY j ∈ s) ∧ ∀ (a b c : ℕ), a + b + c < 0 → mn a b c ∈ s
    refine ⟨_,Good.un (s := ∅) ⟨by simp,fun f h => ⟨f,⟨h,by simp⟩,by simp⟩⟩ ((Set.finite_Iio 9).image YY) ?_,fun j h => .inl ⟨j,h,rfl⟩,by simp⟩
    --> ⊢ ∀ m ∈ YY '' Set.Iio 9, ContDiff ℝ (↑⊤) m ∧ ∃ l, 0 ≤ l ∧ ∀ (g : Space → ℝ), Pe ∅ g → sG m g = l * sB m g
    rintro _ ⟨j,h,rfl⟩
    --> j : ℕ;  h : j ∈ Set.Iio 9
    --> ⊢ ContDiff ℝ (↑⊤) (YY j) ∧ ∃ l, 0 ≤ l ∧ ∀ (g : Space → ℝ), Pe ∅ g → sG (YY j) g = l * sB (YY j) g
    exact ⟨smY j,0,le_rfl,fun g k => by rw [sG,Ysum h,YE h k.1]; /-> g : Space → ℝ;  k : Pe ∅ g  ⊢ la j * sB (YY j) g - 12 * sB (YY j) g + (12 - la j) * sB (YY j) g = 0 * sB (YY j) g -/ ring⟩
  | succ n ih =>
    --> ih : ∃ s, Good s ∧ (∀ j < 9, YY j ∈ s) ∧ ∀ (a b c : ℕ), a + b + c < n → mn a b c ∈ s
    --> ⊢ ∃ s, Good s ∧ (∀ j < 9, YY j ∈ s) ∧ ∀ (a b c : ℕ), a + b + c < n + 1 → mn a b c ∈ s
    obtain ⟨s,G,y,m⟩ := ih
    --> s : Set (Space → ℝ);  G : Good s;  y : ∀ j < 9, YY j ∈ s
    --> m : ∀ (a b c : ℕ), a + b + c < n → mn a b c ∈ s
    refine ⟨_,G.un (((Set.finite_Iic (n,n,n)).subset (t := {p | p.1+p.2.1+p.2.2 ≤ n}) (by rintro ⟨a,b,c⟩; simp; omega)).image fun p => mn p.1 p.2.1 p.2.2) ?_,fun j h => .inr (y j h),fun a b c h => .inl ⟨(a,b,c),by simp; omega,rfl⟩⟩
    --> ⊢ ∀ m ∈ (fun p => mn p.1 p.2.1 p.2.2) '' {p | p.1 + p.2.1 + p.2.2 ≤ n}, ContDiff ℝ (↑⊤) m ∧ ∃ l, 0 ≤ l ∧ ∀ (g : Space → ℝ), Pe s g → sG m g = l * sB m g
    rintro _ ⟨⟨a,b,c⟩,(h : a+b+c≤n),rfl⟩
    --> a b c : ℕ;  h : a + b + c ≤ n
    --> ⊢ ContDiff ℝ (↑⊤) ((fun p => mn p.1 p.2.1 p.2.2) (a, b, c)) ∧ ∃ l, 0 ≤ l ∧ ∀ (g : Space → ℝ), Pe s g → sG ((fun p => mn p.1 p.2.1 p.2.2) (a, b, c)) g = l * sB ((fun p => mn p.1 p.2.1 p.2.2) (a, b, c)) g
    refine ⟨smM _ _ _,max ((a+b+c)*(a+b+c+1)-12) 0,le_max_right _ _,fun g k => ?_⟩
    --> g : Space → ℝ;  k : Pe s g  ⊢ … = max ((↑a + ↑b + ↑c) * (↑a + ↑b + ↑c + 1) - 12) 0 * …
    have Y (j h) := k.2 _ (y j h)
    --> Y : ∀ j < 9, sB (YY j) g = 0
    have z (i a b c : ℕ) (h : 2 ≤ i → a+b+c<n) : i*(i-1)*sB (mn a b c) g=0 := by
      rcases i with _|_|i
      --> h : 2 ≤ 0 → a + b + c < n  ⊢ ↑0 * (↑0 - 1) * sB (mn a b c) g = 0
      · simp
      --> h : 2 ≤ 0 + 1 → a + b + c < n  ⊢ ↑(0 + 1) * (↑(0 + 1) - 1) * sB (mn a b c) g = 0
      · simp
      --> h : 2 ≤ i + 1 + 1 → a + b + c < n  ⊢ ↑(i + 1 + 1) * (↑(i + 1 + 1) - 1) * sB (mn a b c) g = 0
      · simp [k.2 _ (m a b c (h (by omega)))]
    dsimp only
    --> ⊢ sG (mn a b c) g = max ((↑a + ↑b + ↑c) * (↑a + ↑b + ↑c + 1) - 12) 0 * sB (mn a b c) g
    rw [sG,sEm _ _ _ k.1,z a _ _ _ (by omega),z b _ _ _ (by omega),z c _ _ _ (by omega),Finset.sum_eq_zero fun j h => by simp [Y j (mem_range.1 h)]]
    --> ⊢ (↑a + ↑b + ↑c) * (↑a + ↑b + ↑c + 1) * sB (mn a b c) g - (0 + 0 + 0) - 12 * sB (mn a b c) g + 0 = …
    by_cases l : 3≤a+b+c
    --> l : 3 ≤ a + b + c
    · have : (3:ℝ)≤a+b+c := by exact_mod_cast l
      rw [max_eq_left (by nlinarith)]; /-> ⊢ … = … * sB (mn a b c) g -/ ring
    --> l : ¬3 ≤ a + b + c
    suffices sB (mn a b c) g=0 by simp [this]
    have I (a b c) := sBI (smM a b c) k.1
    --> I : ∀ (a b c : ℕ), HI (fun w => mn a b c ↑w * g ↑w) (sB (mn a b c) g)
    have := (((I 2 0 0).add (I 0 2 0)).add (I 0 0 2)).eq (I 0 0 0) fun w => by simp [mn,← add_mul,sp1]
    --> this : sB (mn 2 0 0) g + sB (mn 0 2 0) g + sB (mn 0 0 2) g = sB (mn 0 0 0) g
    simp only [Nat.forall_lt_succ_right,YY,sBa (smM _ _ _) (smM _ _ _) k.1] at Y
    casesm* _ ∧ _
    --> right✝⁸ : sB (mn 0 0 0) g - 3 * sB (mn 0 0 2) g = 0
    --> right✝⁷ : sB (mn 2 0 0) g - 1 * sB (mn 0 2 0) g = 0;  right✝⁶ : sB (mn 0 1 1) g = 0
    --> right✝⁵ : sB (mn 1 0 1) g = 0;  right✝⁴ : sB (mn 1 1 0) g = 0;  right✝³ : sB (mn 0 0 1) g = 0
    --> right✝² : sB (mn 0 1 0) g = 0;  right✝¹ : sB (mn 1 0 0) g = 0
    --> left✝ : ∀ m < 0, sB (match (motive := ℕ → Space → ℝ) m with | 0 => mn 0 0 0 | 1 => mn 1 0 0 | 2 => mn 0 1 0 | 3 => mn 0 0 1 | 4 => mn 1 1 0 | 5 => mn 1 0 1 | 6 => mn 0 1 1 | 7 => ax (mn 2 0 0) 1 (mn 0 2 0) | x => ax (mn 0 0 0) 3 (mn 0 0 2)) g = 0
    --> right✝ : sB (mn 0 0 0) g = 0
    have : a<3 := by omega
    have : b<3 := by omega
    have : c<3 := by omega
    clear z; interval_cases a <;> interval_cases b <;> interval_cases c <;> first | omega | linarith
lemma poinc {f} (h : Sm f) : 0 ≤ sG f f := by
  let e : MvPolynomial (Fin 3) ℝ →ₐ[ℝ] C(Sp,ℝ) := MvPolynomial.aeval fun k => ⟨fun w => w.1 k,by fp⟩
  have P (p) : ∃ n, ∀ g, Sm g → (∀ a b c, a+b+c<n → sB (mn a b c) g=0) → HI (fun w => e p w*g w) 0 := by
    induction p using MvPolynomial.induction_on' with
    --> u : Fin 3 →₀ ℕ;  a : ℝ
    --> ⊢ ∃ n, ∀ (g : Space → ℝ), ContDiff ℝ (↑⊤) g → … → HI (fun w => (e ((MvPolynomial.monomial u) a)) w * g ↑w) 0
    | monomial u a => exact ⟨u 0+u 1+u 2+1,fun g s k => ((sBI (smM (u 0) (u 1) (u 2)) s).mul a).cg (fun w => by simp [e,MvPolynomial.aeval_monomial,Fin.prod_univ_three,mn,mul_assoc]) (by simp [k])⟩
    | add p q a b =>
      --> q : MvPolynomial (Fin 3) ℝ
      --> a : ∃ n, ∀ (g : Space → ℝ), ContDiff ℝ (↑⊤) g → (∀ (a b c : ℕ), a + b + c < n → sB (mn a b c) g = 0) → HI (fun w => (e p) w * g ↑w) 0
      --> b : ∃ n, ∀ (g : Space → ℝ), ContDiff ℝ (↑⊤) g → (∀ (a b c : ℕ), a + b + c < n → sB (mn a b c) g = 0) → HI (fun w => (e q) w * g ↑w) 0
      --> ⊢ ∃ n, ∀ (g : Space → ℝ), ContDiff ℝ (↑⊤) g → … → HI (fun w => (e (p + q)) w * g ↑w) 0
      obtain ⟨n,a⟩ := a; obtain ⟨m,b⟩ := b
      --> n : ℕ
      --> a : ∀ (g : Space → ℝ), ContDiff ℝ (↑⊤) g → (∀ (a b c : ℕ), a + b + c < n → sB (mn a b c) g = 0) → HI (fun w => (e p) w * g ↑w) 0
      --> m : ℕ
      --> b : ∀ (g : Space → ℝ), ContDiff ℝ (↑⊤) g → (∀ (a b c : ℕ), a + b + c < m → sB (mn a b c) g = 0) → HI (fun w => (e q) w * g ↑w) 0
      exact ⟨n+m,fun g s k => ((a g s fun _ _ _ _ => k _ _ _ (by omega)).add (b g s fun _ _ _ _ => k _ _ _ (by omega))).cg (by simp [add_mul]) (by simp)⟩
  refine le_of_forall_pos_le_add fun ε e0 => ?_
  --> ε : ℝ;  e0 : 0 < ε  ⊢ 0 ≤ sG f f + ε
  obtain ⟨⟨_,p,rfl⟩,hp⟩ := ContinuousMap.exists_mem_subalgebra_near_continuous_of_separatesPoints e.range (fun x y n => by
    --> x y : ↑Sp;  n : x ≠ y  ⊢ ∃ f ∈ (fun f => ⇑f) '' ↑e.range, f x ≠ f y
    obtain ⟨k,hk⟩ : ∃ k, x.1 k≠y.1 k := by contrapose! n; ext k; /-> n : ∀ (k : Fin 3), (↑x).ofLp k = (↑y).ofLp k;  k : Fin 3  ⊢ (↑x).ofLp k = (↑y).ofLp k -/ exact n k
    exact ⟨_,⟨e (.X k),⟨_,rfl⟩,rfl⟩,by simpa [e] using hk⟩) (fun w : Sp => f w) (h.continuous.comp continuous_subtype_val) √(ε/(48*π)) (by pos)
  --> p : MvPolynomial (Fin 3) ℝ;  hp : ∀ (x : ↑Sp), ‖↑⟨e.toRingHom p, ⋯⟩ x - f ↑x‖ < √(ε / (48 * π))
  obtain ⟨n,hn⟩ := P p
  --> n : ℕ
  --> hn : ∀ (g : Space → ℝ), ContDiff ℝ (↑⊤) g → (∀ (a b c : ℕ), a + b + c < n → sB (mn a b c) g = 0) → HI (fun w => (e p) w * g ↑w) 0
  obtain ⟨s,G,y,m⟩ := goodN n
  --> s : Set (Space → ℝ);  G : Good s;  y : ∀ j < 9, YY j ∈ s
  --> m : ∀ (a b c : ℕ), a + b + c < n → mn a b c ∈ s
  obtain ⟨g,a,b,c⟩ := G.2 f h
  --> g : Space → ℝ;  a : Pe s g;  b : sG g g ≤ sG f f
  --> c : ∀ (h : Space → ℝ), Pe s h → sB f h = sB g h ∧ sG f h = sG g h
  have k := ((((sBI h a.1).sub (hn g a.1 fun _ _ _ h => a.2 _ (m _ _ _ h))).mul 2).sub (sBI a.1 a.1)).le (sI fun _ => ε/(48*π)) fun w => by
    --> w : ↑Sp  ⊢ 2 * (f ↑w * g ↑w - (e p) w * g ↑w) - g ↑w * g ↑w ≤ ε / (48 * π)
    have : |e p w-f w|^2<ε/(48*π) := (lt_sqrt (abs_nonneg _)).1 (hp w)
    rw [sq_abs] at this; /-> this : ((e p) w - f ↑w) ^ 2 < ε / (48 * π) -/ nlinarith [sq_nonneg (e p w-f w+g w)]
  --> k : 2 * (sB f g - 0) - sB g g ≤ ∫ (w : ↑Sp), ε / (48 * π)
  rw [integral_const,spv,smul_eq_mul,(c g a).1,show 4*π*(ε/(48*π))=ε/12 by field_simp; ring] at k
  --> k : 2 * (sB g g - 0) - sB g g ≤ ε / 12
  rw [sG,Finset.sum_eq_zero fun j h => by simp [a.2 _ (y j (mem_range.1 h))]] at b
  --> b : sE g g - 12 * sB g g + 0 ≤ sG f f
  have : 0 ≤ sE g g := sum_nonneg fun _ _ => sBn _
  linarith
def ru (j : ℕ) (f : Fn) (r : ℝ) := sB (YY j) fun x => f (r • x)
def rv (j : ℕ) (f : Fn) (r : ℝ) := sB (YY j) fun x => Dv x f (r • x)
lemma smR {f : Fn} (h : Sm f) : Sm fun p : ℝ×Space => Dv p.2 f (p.1 • p.2) := ((h.fderiv_right (by simp)).comp (contDiff_fst.smul contDiff_snd)).clm_apply contDiff_snd
lemma rvc0 {f : Fn} (h : Sm f) (j) : Continuous fun p : ℝ×Sp => YY j p.2*Dv p.2.1 f (p.1 • p.2.1) :=
  (((smY j).continuous.comp continuous_snd).mul (smR h).continuous).comp (continuous_id.prodMap continuous_subtype_val)
lemma ruD {f : Fn} (h : Sm f) (j r) : HasDerivAt (ru j f) (rv j f r) r := by
  obtain ⟨C,k⟩ := ((isCompact_closedBall r 1).prod isCompact_univ).exists_bound_of_continuousOn (rvc0 h j).continuousOn
  --> C : ℝ;  k : ∀ x ∈ Metric.closedBall r 1 ×ˢ Set.univ, ‖YY j ↑x.2 * Dv (↑x.2) f (x.1 • ↑x.2)‖ ≤ C
  have I (r : ℝ) := (sBI (smY j) (g := fun x => f (r • x)) (by fp)).1
  --> I : ∀ (r : ℝ), Integrable (fun w => YY j ↑w * f (r • ↑w)) volume
  exact (hasDerivAt_integral_of_dominated_loc_of_deriv_le (F' := fun (r : ℝ) (w : Sp) => YY j w*Dv w.1 f (r • w.1)) (bound := fun _ => C) (Metric.closedBall_mem_nhds r one_pos) (.of_forall fun r => (I r).1) (I r) ((rvc0 h j).comp (Continuous.prodMk_right r)).aestronglyMeasurable (.of_forall fun w x hx => k (x,w) ⟨hx,trivial⟩) (integrable_const _) (.of_forall fun w x _ => (Dv_ray h x).const_mul _)).2
lemma shell {f : Fn} (h : Sm f) (r V : ℝ) (k : 0 ≤ 12+V*r^2) : ∑ j ∈ range 9, (r^2*rv j f r^2+(la j+V*r^2)*ru j f r^2)/nY j ≤ r^2*∫ w : Sp, (kin f (r • w.1)+V*f (r • w.1)^2) := by
  have a : Sm fun x => f (r • x) := by fp
  have b : Sm fun x => Dv x f (r • x) := (smR h).comp (contDiff_const.prodMk contDiff_id)
  rw [← integral_const_mul,(((((sBI b b).mul (r^2)).add (HI.all fun k : Fin 3 => sBI (smL k (k+1) a) (smL k (k+1) a))).add ((sBI a a).mul (V*r^2))).cf fun w => by simp only [kin_sp f w,Lf,Dv_scale,Fin.sum_univ_three]; ring).2]
  --> ⊢ … ≤ (r ^ 2 * sB (fun x => Dv x f (r • x)) fun x => Dv x f (r • x)) + ∑ i, sB (Lf i (i + 1) fun x => f (r • x)) (Lf i (i + 1) fun x => f (r • x)) + V * r ^ 2 * sB (fun x => f (r • x)) fun x => f (r • x)
  have p := poinc a
  --> p : 0 ≤ sG (fun x => f (r • x)) fun x => f (r • x)
  have q := mul_le_mul_of_nonneg_left (bessel a) k
  --> q : (12 + V * r ^ 2) * ∑ j ∈ range 9, (sB (YY j) fun x => f (r • x)) ^ 2 / nY j ≤ (12 + V * r ^ 2) * sB (fun x => f (r • x)) fun x => f (r • x)
  have s := mul_le_mul_of_nonneg_left (bessel b) (sq_nonneg r)
  --> s : r ^ 2 * ∑ j ∈ range 9, (sB (YY j) fun x => Dv x f (r • x)) ^ 2 / nY j ≤ r ^ 2 * sB (fun x => Dv x f (r • x)) fun x => Dv x f (r • x)
  simp only [sG,sE,ru,rv,Finset.sum_range_succ,Finset.sum_range_zero] at p q s ⊢
  linear_combination p+q+s
lemma ricc {u v Q : ℝ → ℝ} (d : ∀ r, HasDerivAt u (v r) r) (c : Continuous v) (cq : Continuous Q) {a b y z D : ℝ} (a0 : 0≤a) (ab : a<b) (D0 : 0<D) (p : y^2≤a^2*D) (q : z^2≤b^2*D) (H : ∀ r ∈ Icc a b, D+(z-y)/(b-a) ≤ Q r) : z*u b^2-y*u a^2 ≤ ∫ r in a..b, (r^2*v r^2+Q r*u r^2) := by
  have cu : Continuous u := continuous_iff_continuousAt.2 fun r => (d r).continuousAt
  have ba := sub_pos.2 ab
  --> ba : 0 < b - a
  obtain ⟨m,rfl⟩ : ∃ m, z=y+m*(b-a) := ⟨(z-y)/(b-a),by field_simp; /-> ⊢ z = y + (z - y) -/ ring⟩
  --> ⊢ (y + m * (b - a)) * u b ^ 2 - y * u a ^ 2 ≤ ∫ (r : ℝ) in a..b, r ^ 2 * v r ^ 2 + Q r * u r ^ 2
  have k := intervalIntegral.sub_le_integral_of_hasDeriv_right_of_le (φ := fun r => r^2*v r^2+Q r*u r^2) ab.le (by fp) (fun r _ => (((((hasDerivAt_id' r).sub_const a).const_mul m).const_add y).fun_mul ((d r).fun_pow 2)).hasDerivWithinAt) (Continuous.integrableOn_Icc (by fp)) fun r ⟨r1,r2⟩ => by
    --> r : ℝ;  x✝ : r ∈ Ioo a b;  r1 : a < r;  r2 : r < b
    --> ⊢ m * 1 * u r ^ 2 + (y + m * (r - a)) * (↑2 * u r ^ (2 - 1) * v r) ≤ r ^ 2 * v r ^ 2 + Q r * u r ^ 2
    have e := H r ⟨r1.le,r2.le⟩
    --> e : D + (y + m * (b - a) - y) / (b - a) ≤ Q r
    rw [add_sub_cancel_left,mul_div_cancel_right₀ _ ba.ne'] at e
    --> e : D + m ≤ Q r
    obtain ⟨s,s0,rfl⟩ : ∃ s : ℝ, 0<s ∧ D=s^2 := ⟨√D,by pos,(sq_sqrt D0.le).symm⟩
    rw [← mul_pow] at p q
    --> p : y ^ 2 ≤ (a * s) ^ 2;  q : (y + m * (b - a)) ^ 2 ≤ (b * s) ^ 2
    have p := abs_le_of_sq_le_sq' p (by pos)
    --> p : -(a * s) ≤ y ∧ y ≤ a * s
    have q := abs_le_of_sq_le_sq' q (by nlinarith)
    --> q : -(b * s) ≤ y + m * (b - a) ∧ y + m * (b - a) ≤ b * s
    have : (y+m*(r-a))^2 ≤ (r*s)^2 := by
      apply sq_le_sq'
      --> ⊢ -(r * s) ≤ y + m * (r - a)
      · rcases le_total 0 (m+s) with h|h <;> nlinarith [p.1,q.1]
      --> ⊢ y + m * (r - a) ≤ r * s
      · rcases le_total m s with h|h <;> nlinarith [p.2,q.2]
    norm_num
    --> ⊢ m * u r ^ 2 + (y + m * (r - a)) * (2 * u r * v r) ≤ r ^ 2 * v r ^ 2 + Q r * u r ^ 2
    generalize y+m*(r-a)=Y at *
    --> Y : ℝ;  this : Y ^ 2 ≤ (r * s) ^ 2
    --> ⊢ m * u r ^ 2 + Y * (2 * u r * v r) ≤ r ^ 2 * v r ^ 2 + Q r * u r ^ 2
    apply le_of_mul_le_mul_left _ D0
    --> ⊢ s ^ 2 * (m * u r ^ 2 + Y * (2 * u r * v r)) ≤ s ^ 2 * (r ^ 2 * v r ^ 2 + Q r * u r ^ 2)
    nlinarith only [sq_nonneg (s^2*u r-Y*v r),mul_le_mul_of_nonneg_left this (sq_nonneg (v r)),mul_le_mul_of_nonneg_left e (sq_nonneg (s*u r))]
  --> k : (y + m * (b - a)) * u b ^ 2 - (y + m * (a - a)) * u a ^ 2 ≤ ∫ (y : ℝ) in a..b, y ^ 2 * v y ^ 2 + Q y * u y ^ 2
  simpa using k
variable [FA : FF0]
lemma count {s f} (hs : s<2) (h : Ni f) (z : ∀ k<24, ru (fj k) f (rr (fi s k))=0) : 0 ≤ qf s f := by
  obtain ⟨t0,vn,mo,q12⟩ := f10 s hs
  --> t0 : tt s = 0;  vn : 0 ≤ Vr s NR;  mo : ∀ k < NK, cw s k * (al k + be k) ≤ 0
  --> q12 : ∀ i < NR, 0 ≤ 12 + Qc s i
  have T := (f6 s (by have := f1; omega)).2.1
  --> T : 0 < th s
  let V (r : ℝ) := 2/th s*∑ k ∈ range NK, cw s k*exp (-(al k+be k)*r^2)
  have cV : Continuous V := by unfold V; /-> ⊢ Continuous fun r => 2 / th s * ∑ k ∈ range NK, cw s k * rexp (-(al k + be k) * r ^ 2) -/ fp
  have r0 := gnn f9.1 f9.2
  --> r0 : ∀ i ≤ NR, 0 ≤ rr i
  have M {a b} (p : 0≤a) (q : a≤b) : V a ≤ V b := by
    refine mul_le_mul_of_nonneg_left (sum_le_sum fun k hk => ?_) (by pos)
    --> k : ℕ;  hk : k ∈ range NK
    --> ⊢ cw s k * rexp (-(al k + be k) * a ^ 2) ≤ cw s k * rexp (-(al k + be k) * b ^ 2)
    rw [mem_range] at hk
    --> hk : k < NK
    rcases (add_nonneg (f2 k hk).1 (f2 k hk).2).eq_or_lt with e|e
    --> e : 0 = al k + be k
    · simp [← e]
    --> e : 0 < al k + be k
    · exact mul_le_mul_of_nonpos_left (exp_le_exp.2 (by nlinarith [pow_le_pow_left₀ p q 2])) (by nlinarith [mo k hk])
  have Q (i) (hi : i<NR) (r) (k : r ∈ Icc (rr i) (rr (i+1))) : Qc s i ≤ V r*r^2 := by
    have a := r0 i hi.le
    --> a : 0 ≤ rr i
    refine le_trans ?_ (mul_le_mul_of_nonneg_right (M a k.1) (sq_nonneg r))
    --> ⊢ Qc s i ≤ V (rr i) * r ^ 2
    rcases le_total 0 (V (rr i)) with p|p
    --> p : 0 ≤ V (rr i)
    · exact (min_le_left _ _).trans (mul_le_mul_of_nonneg_left (pow_le_pow_left₀ a k.1 2) p)
    --> p : V (rr i) ≤ 0
    · exact (min_le_right _ _).trans (mul_le_mul_of_nonpos_left (pow_le_pow_left₀ (a.trans k.1) k.2 2) p)
  let F j r := r^2*rv j f r^2+(la j+V r*r^2)*ru j f r^2
  have cv (j) : Continuous (rv j f) := sC (rvc0 h.s j)
  have cu (j) : Continuous (ru j f) := continuous_iff_continuousAt.2 fun r => (ruD h.s j r).continuousAt
  have cF (j) : Continuous (F j) := by unfold F; /-> ⊢ Continuous fun r => r ^ 2 * rv j f r ^ 2 + (la j + V r * r ^ 2) * ru j f r ^ 2 -/ fp
  have R (j) (hj : j<9) (i) (hi : i≤NR) : yy s (ll j) i 0*ru j f (rr i)^2 ≤ ∫ r in 0..rr i, F j r := by
    obtain ⟨a,-,b⟩ := f11 s hs j hj
    --> a : yy s (ll j) 0 0 = 0
    --> b : ∀ i < NR, 0 < Dr s (ll j) i ∧ yy s (ll j) i 0 ^ 2 ≤ rr i ^ 2 * Dr s (ll j) i ∧ yy s (ll j) i 1 ^ 2 ≤ rr (i + 1) ^ 2 * Dr s (ll j) i ∧ (yy s (ll j) (i + 1) 0 ≤ yy s (ll j) i 1 ∨ 0 < ∑ f ∈ range 24, if fj f = j ∧ fi s f = i + 1 then 1 else 0)
    induction i with
    --> hi : 0 ≤ NR  ⊢ yy s (ll j) 0 0 * ru j f (rr 0) ^ 2 ≤ ∫ (r : ℝ) in 0..rr 0, F j r
    | zero => simp [a,f9.1]
    | succ i ih =>
      --> ih : i ≤ NR → yy s (ll j) i 0 * ru j f (rr i) ^ 2 ≤ ∫ (r : ℝ) in 0..rr i, F j r;  hi : i + 1 ≤ NR
      --> ⊢ yy s (ll j) (i + 1) 0 * ru j f (rr (i + 1)) ^ 2 ≤ ∫ (r : ℝ) in 0..rr (i + 1), F j r
      obtain ⟨d,p,q,n⟩ := b i hi
      --> d : 0 < Dr s (ll j) i;  p : yy s (ll j) i 0 ^ 2 ≤ rr i ^ 2 * Dr s (ll j) i
      --> q : yy s (ll j) i 1 ^ 2 ≤ rr (i + 1) ^ 2 * Dr s (ll j) i
      --> n : yy s (ll j) (i + 1) 0 ≤ yy s (ll j) i 1 ∨ 0 < ∑ f ∈ range 24, if fj f = j ∧ fi s f = i + 1 then 1 else 0
      have k : _ ≤ ∫ r in rr i..rr (i+1), F j r := ricc (Q := fun r => la j+V r*r^2) (ruD h.s j) (cv j) (by fp) (r0 i (by omega)) (f9.2 i hi) d p q fun r hr => by unfold Dr la; /-> r : ℝ;  hr : r ∈ Icc (rr i) (rr (i + 1))  ⊢ Qc s i + ↑(ll j) * (↑(ll j) + 1) - (yy s (ll j) i 1 - yy s (ll j) i 0) / (rr (i + 1) - rr i) + (yy s (ll j) i 1 - yy s (ll j) i 0) / (rr (i + 1) - rr i) ≤ ↑(ll j) * (↑(ll j) + 1) + V r * r ^ 2 -/ linarith [Q i hi r hr]
      --> k : yy s (ll j) i 1 * ru j f (rr (i + 1)) ^ 2 - yy s (ll j) i 0 * ru j f (rr i) ^ 2 ≤ ∫ (r : ℝ) in rr i..rr (i + 1), F j r
      rw [← intervalIntegral.integral_add_adjacent_intervals (b := rr i) ((cF j).intervalIntegrable _ _) ((cF j).intervalIntegrable _ _)]
      --> ⊢ … ≤ (∫ (x : ℝ) in 0..rr i, F j x) + ∫ (x : ℝ) in rr i..rr (i + 1), F j x
      have := ih (by omega)
      --> this : yy s (ll j) i 0 * ru j f (rr i) ^ 2 ≤ ∫ (r : ℝ) in 0..rr i, F j r
      rcases n with n|n
      --> n : yy s (ll j) (i + 1) 0 ≤ yy s (ll j) i 1
      · linarith [mul_le_mul_of_nonneg_right n (sq_nonneg (ru j f (rr (i+1))))]
      --> n : 0 < ∑ f ∈ range 24, if fj f = j ∧ fi s f = i + 1 then 1 else 0
      · obtain ⟨x,hx,e⟩ := Finset.exists_ne_zero_of_sum_ne_zero n.ne'
        --> x : ℕ;  hx : x ∈ range 24;  e : (if fj x = j ∧ fi s x = i + 1 then 1 else 0) ≠ 0
        simp at e
        --> e : fj x = j ∧ fi s x = i + 1
        have w := z x (mem_range.1 hx)
        --> w : ru (fj x) f (rr (fi s x)) = 0
        rw [e.1,e.2] at w; rw [w] at k ⊢; /-> k : yy s (ll j) i 1 * 0 ^ 2 - yy s (ll j) i 0 * ru j f (rr i) ^ 2 ≤ ∫ (r : ℝ) in rr i..rr (i + 1), F j r;  w : ru j f (rr (i + 1)) = 0  ⊢ yy s (ll j) (i + 1) 0 * 0 ^ 2 ≤ (∫ (x : ℝ) in 0..rr i, F j x) + ∫ (x : ℝ) in rr i..rr (i + 1), F j x -/ linarith
  let G (x : Space) := kin f x+V ‖x‖*f x^2
  have I : HI G (2/th s*qf s f) := ((qI s h).mul _).cf fun x => by
    --> x : Space  ⊢ G x = 2 / th s * (th s / 2 * kin f x + We s x * f x ^ 2)
    simp only [G,V,We,Wf,t0,zp0,sub_zero,neg_add,add_mul,exp_add]; generalize (∑ k ∈ range NK, _ : ℝ)=S; /-> S : ℝ  ⊢ kin f x + 2 / th s * S * f x ^ 2 = 2 / th s * (th s / 2 * kin f x + S * f x ^ 2) -/ field_simp
  refine nonneg_of_mul_nonneg_right (a := 2/th s) ?_ (by pos)
  --> ⊢ 0 ≤ 2 / th s * qf s f
  have J := I.1.indicator (measurableSet_closedBall (x := 0) (ε := rr NR))
  --> J : Integrable ((Metric.closedBall 0 (rr NR)).indicator G) volume
  refine le_trans ?_ (J.hi.le I fun x => ?_)
  swap
  --> x : Space  ⊢ (Metric.closedBall 0 (rr NR)).indicator G x ≤ G x
  · by_cases k : ‖x‖ ≤ rr NR <;> simp [k]
    --> k : ¬‖x‖ ≤ rr NR  ⊢ 0 ≤ G x
    exact add_nonneg (kin_nn _ _) (mul_nonneg (le_trans vn (M (r0 _ le_rfl) (not_le.1 k).le)) (sq_nonneg _))
  --> ⊢ 0 ≤ ∫ (x : Space), (Metric.closedBall 0 (rr NR)).indicator G x
  rw [(polar J).2,setIntegral_congr_fun measurableSet_Ioi (g := (Set.Iic (rr NR)).indicator fun r => r^2*∫ w : Sp, (kin f (r • w.1)+V r*f (r • w.1)^2)) fun r (hr : 0<r) => by
    --> r : ℝ;  hr : 0 < r
    --> ⊢ r ^ 2 * ∫ (w : ↑Sp), … G (r • ↑w) = (Set.Iic (rr NR)).indicator (fun r => r ^ 2 * ∫ (w : ↑Sp), kin f (r • ↑w) + V r * f (r • ↑w) ^ 2) r
    by_cases k : r ≤ rr NR <;> simp [spn _ hr.le,k,G],setIntegral_indicator measurableSet_Iic,Set.Ioi_inter_Iic]
  --> ⊢ 0 ≤ ∫ (x : ℝ) in Ioc 0 (rr NR), x ^ 2 * ∫ (w : ↑Sp), kin f (x • ↑w) + V x * f (x • ↑w) ^ 2 ∂volume
  have hc := h.s.continuous
  --> hc : Continuous f
  have hk := fun v => ctD (v := v) h.s
  --> hk : ∀ (v : Space), Continuous (Dv v f)
  refine le_trans ?_ (setIntegral_mono_on (f := fun r => ∑ j ∈ range 9, F j r/nY j) (Continuous.integrableOn_Ioc (by fp)) ((continuous_pow 2).mul (sC (by unfold kin; fp))).integrableOn_Ioc measurableSet_Ioc fun r hr => shell h.s r _ ?_)
  --> ⊢ 0 ≤ ∫ (x : ℝ) in Ioc 0 (rr NR), ∑ j ∈ range 9, F j x / nY j ∂volume
  · rw [integral_finsetSum _ fun j _ => ((cF j).div_const _).integrableOn_Ioc]
    --> ⊢ 0 ≤ ∑ i ∈ range 9, ∫ (a : ℝ) in Ioc 0 (rr NR), F i a / nY i ∂volume
    refine sum_nonneg fun j hj => ?_
    --> j : ℕ;  hj : j ∈ range 9  ⊢ 0 ≤ ∫ (a : ℝ) in Ioc 0 (rr NR), F j a / nY j ∂volume
    rw [mem_range] at hj
    --> hj : j < 9
    rw [integral_div,← intervalIntegral.integral_of_le (r0 _ le_rfl)]
    --> ⊢ 0 ≤ (∫ (x : ℝ) in 0..rr NR, F j x) / nY j
    exact div_nonneg (by simpa [(f11 s hs j hj).2.1] using R j hj NR le_rfl) (nYp hj).le
  --> r : ℝ;  hr : r ∈ Ioc 0 (rr NR)  ⊢ 0 ≤ 12 + V r * r ^ 2
  · obtain ⟨i,a,b,c⟩ := cell rr NR r (f9.1 ▸ hr.1) hr.2
    --> i : ℕ;  a : i < NR;  b : rr i < r;  c : r ≤ rr (i + 1)
    linarith [Q i a r ⟨b.le,c⟩,q12 i a]
end MB
section MC
def Yp : ℕ → Fn
  | 0 => fun _ => 1 | 1 => fun x => x 0 | 2 => fun x => x 1 | 3 => fun x => x 0*x 1 | _ => fun x => (1/2)*(x 0^2-x 1^2)
def rad (p b c A B u0 u1 v0 v1 : ℝ) (x : Space) := (u0+u1*‖x-zp A‖^2)*(v0+v1*‖x-zp B‖^2)*exp (-p*‖x‖^2+2*b*x 2-c)
lemma radI {p : ℝ} (h : 0<p) (b c A B u0 u1 v0 v1 : ℝ) (i j : ℕ) : HI (fun x : Space => x 0^i*x 1^j*rad p b c A B u0 u1 v0 v1 x)
    (mo p i*mo p j*√(π/p)^3*exp (b*b/p-c)*((u0+u1*((i+j+3)/(2*p)+(b/p-A)^2))*(v0+v1*((i+j+3)/(2*p)+(b/p-B)^2))+u1*v1*((i+j+3)/(2*p)+2*(b/p-A)*(b/p-B))/p)) := by
  obtain ⟨P,rfl⟩ : ∃ P, b=P*p := ⟨b/p,by field_simp⟩
  --> ⊢ HI (fun x => x.ofLp 0 ^ i * x.ofLp 1 ^ j * rad p (P * p) c A B u0 u1 v0 v1 x) (mo p i * mo p j * √(π / p) ^ 3 * rexp (P * p * (P * p) / p - c) * ((u0 + u1 * ((↑i + ↑j + 3) / (2 * p) + (P * p / p - A) ^ 2)) * (v0 + v1 * ((↑i + ↑j + 3) / (2 * p) + (P * p / p - B) ^ 2)) + u1 * v1 * ((↑i + ↑j + 3) / (2 * p) + 2 * (P * p / p - A) * (P * p / p - B)) / p))
  let k (A u v : ℝ) : Fin 5 → ℝ := ![u+v*(P-A)^2,2*v*(P-A),v,v,v]
  let X : Fin 5 → ℕ := ![0,0,2,0,0]
  let Y : Fin 5 → ℕ := ![0,0,0,2,0]
  let Z : Fin 5 → ℕ := ![0,1,0,0,2]
  refine ((HI.all fun m => HI.all fun n => (mom3 h (zp P) (i+(X m+X n)) (j+(Y m+Y n)) (Z m+Z n)).mul (k A u0 u1 m*k B v0 v1 n)).mul (exp (P*p*(P*p)/p-c))).cg (fun x => ?_) ?_
  --> x : Space
  --> ⊢ … = rexp (P * p * (P * p) / p - c) * ∑ i_1, ∑ i_2, k A u0 u1 i_1 * k B v0 v1 i_2 * ((x.ofLp 0 - (zp P).ofLp 0) ^ (i + (X i_1 + X i_2)) * (x.ofLp 1 - (zp P).ofLp 1) ^ (j + (Y i_1 + Y i_2)) * (x.ofLp 2 - (zp P).ofLp 2) ^ (Z i_1 + Z i_2) * ga p (zp P) x)
  · rw [rad,show exp (-p*‖x‖^2+2*(P*p)*x 2-c)=exp (P*p*(P*p)/p-c)*ga p (zp P) x by rw [ga,← exp_add,nsz,nsq]; congr 1; field_simp; ring,nsz,nsz]
    --> ⊢ x.ofLp 0 ^ i * x.ofLp 1 ^ j * ((u0 + u1 * (x.ofLp 0 ^ 2 + x.ofLp 1 ^ 2 + (x.ofLp 2 - A) ^ 2)) * (v0 + v1 * (x.ofLp 0 ^ 2 + x.ofLp 1 ^ 2 + (x.ofLp 2 - B) ^ 2)) * (rexp (P * p * (P * p) / p - c) * ga p (zp P) x)) = …
    simp [Fin.sum_univ_five,k,X,Y,Z,zp]; ring
  --> ⊢ … * … = rexp (P * p * (P * p) / p - c) * ∑ i_1, ∑ i_2, k A u0 u1 i_1 * k B v0 v1 i_2 * (mo p (i + (X i_1 + X i_2)) * mo p (j + (Y i_1 + Y i_2)) * mo p (Z i_1 + Z i_2) * √(π / p) ^ 3)
  · generalize exp (P*p*(P*p)/p-c)=E; generalize √(π/p)=S
    --> E S : ℝ
    --> ⊢ mo p i * mo p j * S ^ 3 * E * … = E * ∑ i_1, ∑ i_2, k A u0 u1 i_1 * k B v0 v1 i_2 * (… * S ^ 3)
    simp [Fin.sum_univ_five,k,X,Y,Z,mo,h.ne']; ring
lemma YI {p : ℝ} (h : 0<p) (b c A B u0 u1 v0 v1 : ℝ) {s t} (hs : s<5) (ht : t<5) : HI (fun x => Yp s x*Yp t x*rad p b c A B u0 u1 v0 v1 x) (if s=t then II (mm s) p b c A B u0 u1 v0 v1 else 0) := by
  let k (s : ℕ) : Fin 2 → ℝ := if s=4 then ![1/2,-1/2] else ![1,0]
  let X (s : ℕ) : Fin 2 → ℕ := ![if s=4 then 2 else s%2,0]
  let Y (s : ℕ) : Fin 2 → ℕ := ![s/2%2,2]
  have e {s} (h : s<5) (x) : Yp s x=∑ m, k s m*x 0^X s m*x 1^Y s m := by interval_cases s <;> simp [Yp,k,X,Y]; /-> h : 4 < 5  ⊢ 2⁻¹ * (x.ofLp 0 ^ 2 - x.ofLp 1 ^ 2) = 2⁻¹ * x.ofLp 0 ^ 2 + -1 / 2 * x.ofLp 1 ^ 2 -/ ring
  refine (HI.all fun m => HI.all fun n => (radI h b c A B u0 u1 v0 v1 (X s m+X t n) (Y s m+Y t n)).mul (k s m*k t n)).cg (fun x => ?_) ?_
  --> x : Space
  --> ⊢ … = ∑ i, ∑ i_1, k s i * k t i_1 * (x.ofLp 0 ^ (X s i + X t i_1) * x.ofLp 1 ^ (Y s i + Y t i_1) * rad p b c A B u0 u1 v0 v1 x)
  · simp only [e hs,e ht,Fin.sum_univ_two]; ring
  --> ⊢ … = ∑ i, ∑ i_1, k s i * k t i_1 * (mo p (X s i + X t i_1) * mo p (Y s i + Y t i_1) * √(π / p) ^ 3 * rexp (b * b / p - c) * ((u0 + u1 * ((↑(X s i + X t i_1) + ↑(Y s i + Y t i_1) + 3) / (2 * p) + (b / p - A) ^ 2)) * (v0 + v1 * ((↑(X s i + X t i_1) + ↑(Y s i + Y t i_1) + 3) / (2 * p) + (b / p - B) ^ 2)) + u1 * v1 * ((↑(X s i + X t i_1) + ↑(Y s i + Y t i_1) + 3) / (2 * p) + 2 * (b / p - A) * (b / p - B)) / p))
  · rw [show √(π/p)^3=π/p*(√π/√p) by rw [pow_succ,sq_sqrt (by pos),sqrt_div' _ h.le]]
    --> ⊢ … = ∑ i, ∑ i_1, k s i * k t i_1 * (… * (π / p * (√π / √p)) * rexp (b * b / p - c) * …)
    simp only [II,I0,Nm,Fin.sum_univ_two]
    generalize b/p-A=u; generalize b/p-B=v; generalize exp (b*b/p-c)=E
    --> u v E : ℝ  ⊢ (long)
    interval_cases s <;> interval_cases t <;> norm_num [k,X,Y,mo,mm] <;> ring
@[fun_prop] lemma tgX (k : Fin 3) : Function.HasTemperateGrowth (fun x : Space => x k) := (EuclideanSpace.proj k : Space →L[ℝ] ℝ).hasTemperateGrowth
lemma tgD {P : Fn} (h : P.HasTemperateGrowth) (v) : (Dv v P).HasTemperateGrowth :=
  (ContinuousLinearMap.apply ℝ ℝ v).hasTemperateGrowth.comp (f := fderiv ℝ P) ⟨h.1.fderiv_right (by simp),fun n => by simpa only [norm_iteratedFDeriv_fderiv] using h.2 (n+1)⟩
lemma tgL {P : Fn} (h : P.HasTemperateGrowth) {p} (p0 : 0<p) (A) : L2 fun x => P x*ga p A x := by
  obtain ⟨k,C,H⟩ := h.2 0
  --> k : ℕ;  C : ℝ;  H : ∀ (x : Space), ‖iteratedFDeriv ℝ 0 P x‖ ≤ C * (1 + ‖x‖) ^ k
  simp only [norm_iteratedFDeriv_zero] at H
  --> H : ∀ (x : Space), ‖P x‖ ≤ C * (1 + ‖x‖) ^ k
  have c := h.1.continuous
  --> c : Continuous P
  have C0 : 0≤C := by simpa using (norm_nonneg _).trans (H 0)
  have : L2 (ga (p/2) A) := (memLp_two_iff_integrable_sq (gaC _ _).aestronglyMeasurable).2 ((gaI p0 A).1.cf fun x => by rw [ga,ga,sq,← exp_add]; congr 1; /-> x : Space  ⊢ -(p / 2) * ‖x - A‖ ^ 2 + -(p / 2) * ‖x - A‖ ^ 2 = -p * ‖x - A‖ ^ 2 -/ ring)
  refine this.of_le_mul (c := C*exp (k*‖A‖+k^2/(2*p))) (by fp) (.of_forall fun x => ?_)
  --> x : Space  ⊢ ‖P x * ga p A x‖ ≤ C * rexp (↑k * ‖A‖ + ↑k ^ 2 / (2 * p)) * ‖ga (p / 2) A x‖
  have : ‖P x‖ ≤ C*exp (‖A‖+‖x-A‖)^k := (H x).trans (by gcongr; /-> ⊢ 1 + ‖x‖ ≤ rexp (‖A‖ + ‖x - A‖) -/ linarith [add_one_le_exp (‖A‖+‖x-A‖),norm_sub_norm_le x A])
  rw [norm_mul]; grw [this]
  --> ⊢ C * rexp (‖A‖ + ‖x - A‖) ^ k * ‖ga p A x‖ ≤ C * rexp (↑k * ‖A‖ + ↑k ^ 2 / (2 * p)) * ‖ga (p / 2) A x‖
  simp only [ga,norm_eq_abs,abs_exp,← exp_nat_mul,mul_assoc,← exp_add]
  --> ⊢ C * rexp (↑k * (‖A‖ + ‖x - A‖) + -p * ‖x - A‖ ^ 2) ≤ C * rexp (↑k * ‖A‖ + ↑k ^ 2 / (2 * p) + -(p / 2) * ‖x - A‖ ^ 2)
  gcongr 2
  --> ⊢ ↑k * (‖A‖ + ‖x - A‖) + -p * ‖x - A‖ ^ 2 ≤ ↑k * ‖A‖ + ↑k ^ 2 / (2 * p) + -(p / 2) * ‖x - A‖ ^ 2
  have : k*‖x-A‖-p/2*‖x-A‖^2 ≤ k^2/(2*p) := by rw [le_div_iff₀ (by pos)]; /-> ⊢ (↑k * ‖x - A‖ - p / 2 * ‖x - A‖ ^ 2) * (2 * p) ≤ ↑k ^ 2 -/ nlinarith only [sq_nonneg (k-p*‖x-A‖)]
  linarith
def Dp (p : ℝ) (A : Space) (k : Fin 3) (P : Fn) : Fn := fun x => Dv (ee k) P x-2*p*(x k-A k)*P x
lemma Dpt {P : Fn} (h : P.HasTemperateGrowth) (p A k) : (Dp p A k P).HasTemperateGrowth := by have := tgD h (ee k); unfold Dp; /-> this : Function.HasTemperateGrowth (Dv (ee k) P)  ⊢ Function.HasTemperateGrowth fun x => Dv (ee k) P x - 2 * p * (x.ofLp k - A.ofLp k) * P x -/ fp
lemma DpD {P : Fn} (h : P.HasTemperateGrowth) (p A k) : Dv (ee k) (fun x => P x*ga p A x)=fun x => Dp p A k P x*ga p A x := by
  ext x; rw [Dv_mul h.1 (gaS _ _),gaD,Dp]; /-> x : Space  ⊢ Dv (ee k) P x * ga p A x + P x * (-2 * p * (x.ofLp k - A.ofLp k) * ga p A x) = (Dv (ee k) P x - 2 * p * (x.ofLp k - A.ofLp k) * P x) * ga p A x -/ ring
lemma tgN {P : Fn} (h : P.HasTemperateGrowth) {p} (p0 : 0<p) (A) : Ni fun x => P x*ga p A x := ⟨h.1.mul (gaS _ _),tgL h p0 A,fun k => by rw [DpD h]; /-> ⊢ L2 fun x => Dp p A k P x * ga p A x -/ exact tgL (Dpt h _ _ _) p0 A⟩
lemma Ypt (s) : (Yp s).HasTemperateGrowth := by unfold Yp; /-> ⊢ Function.HasTemperateGrowth (match (motive := ℕ → Space → ℝ) s with | 0 => fun x => 1 | 1 => fun x => x.ofLp 0 | 2 => fun x => x.ofLp 1 | 3 => fun x => x.ofLp 0 * x.ofLp 1 | x => fun x => 1 / 2 * (x.ofLp 0 ^ 2 - x.ofLp 1 ^ 2)) -/ split <;> fp
def lc (n : ℕ) (c : ℕ → ℝ) (F : ℕ → Fn) : Fn := fun x => ∑ i ∈ range n, c i*F i x
lemma lcL {n F} (h : ∀ i<n, L2 (F i)) (c) : L2 (lc n c F) := memLp_finsetSum _ fun i hi => (h i (mem_range.1 hi)).const_mul _
lemma lcip {n F g} (h : ∀ i<n, L2 (F i)) (k : L2 g) (c) : ip (lc n c F) g=∑ i ∈ range n, c i*ip (F i) g :=
  ((HI.sum _ fun i hi => (hip (h i (mem_range.1 hi)) k).mul (c i)).cf (by simp [lc,sum_mul,mul_assoc])).2
lemma iplc {n F g} (h : ∀ i<n, L2 (F i)) (k : L2 g) (c) : ip g (lc n c F)=∑ i ∈ range n, c i*ip g (F i) := by simp only [ipc g,lcip h k]
lemma lcD {n F} (h : ∀ i, Sm (F i)) (c v) : Dv v (lc n c F)=lc n c fun i => Dv v (F i) := by
  ext x; unfold lc; rw [Dv_sum _ (by intro i; fp)]; sc i hi; rw [Dv_mul contDiff_const (h i),Dv_const]; /-> x : Space;  i : ℕ;  hi : i ∈ range n  ⊢ 0 * F i x + c i * Dv v (F i) x = c i * (fun i => Dv v (F i)) i x -/ ring
lemma lcN {n F} (s : ∀ i, Sm (F i)) (h : ∀ i<n, Ni (F i)) (c) : Ni (lc n c F) := ⟨by unfold lc; fp,lcL (fun i k => (h i k).l) c,fun k => by rw [lcD s]; /-> ⊢ L2 (lc n c fun i => Dv (ee k) (F i)) -/ exact lcL (fun i j => (h i j).d k) c⟩
lemma Ni.sub {f g} (a : Ni f) (b : Ni g) : Ni fun x => f x-g x := ⟨a.s.sub b.s,a.l.sub b.l,fun k => by rw [show Dv (ee k) _=_ from funext fun x => Dv_sub (x := x) a.s b.s]; /-> ⊢ L2 fun x => Dv (ee k) f x - Dv (ee k) g x -/ exact (a.d k).sub (b.d k)⟩
def WH (e : ℕ) (u h : Fn) := Ni u ∧ L2 h ∧ ∀ f, Ni f → HI (fun x => th e/2*∑ k, Dv (ee k) u x*Dv (ee k) f x+We e x*u x*f x) (ip h f)
lemma lcW {e n F H} (s : ∀ i, Sm (F i)) (h : ∀ i<n, WH e (F i) (H i)) (c) : WH e (lc n c F) (lc n c H) := by
  have l := fun i k => (h i k).2.1
  --> l : ∀ i < n, L2 (H i)
  refine ⟨lcN s (fun i k => (h i k).1) c,lcL l c,fun f k => (HI.sum _ fun i hi => ((h i (mem_range.1 hi)).2.2 f k).mul (c i)).cg (fun x => ?_) (lcip l k.l c)⟩
  --> f : Space → ℝ;  k : Ni f;  x : Space
  --> ⊢ th e / 2 * ∑ k, Dv (ee k) (lc n c F) x * Dv (ee k) f x + We e x * lc n c F x * f x = ∑ i ∈ range n, c i * (th e / 2 * ∑ k, Dv (ee k) (F i) x * Dv (ee k) f x + We e x * F i x * f x)
  simp only [lcD s,lc,Fin.sum_univ_three,mul_sum,sum_mul,← sum_add_distrib]; sc i hi; /-> i : ℕ;  hi : i ∈ range n  ⊢ th e / 2 * (c i * Dv (ee 0) (F i) x * Dv (ee 0) f x + c i * Dv (ee 1) (F i) x * Dv (ee 1) f x + c i * Dv (ee 2) (F i) x * Dv (ee 2) f x) + We e x * (c i * F i x) * f x = c i * (th e / 2 * (Dv (ee 0) (F i) x * Dv (ee 0) f x + Dv (ee 1) (F i) x * Dv (ee 1) f x + Dv (ee 2) (F i) x * Dv (ee 2) f x) + We e x * F i x * f x) -/ ring
def bf (e i : ℕ) : Fn := fun x => Yp (sec i) x*ga (ba i) (zp (bc e i)) x
def Hb (e i : ℕ) : Fn := fun x => (t0 e i+t1 e i*‖x-zp (bc e i)‖^2+We e x)*bf e i x
lemma bS (e i) : Sm (bf e i) := (Ypt _).1.mul (gaS _ _)
variable [FA : FF0]
lemma bW (e i) (h : i<NB) : WH e (bf e i) (Hb e i) := by
  obtain ⟨s,p⟩ := f3 i h
  --> s : sec i < 5;  p : 0 < ba i
  have N : Ni (bf e i) := tgN (Ypt _) p _
  have M (k) : Ni (Dv (ee k) (bf e i)) := by unfold bf; rw [DpD (Ypt _)]; /-> ⊢ Ni fun x => Dp (ba i) (zp (bc e i)) k (Yp (sec i)) x * ga (ba i) (zp (bc e i)) x -/ exact tgN (Dpt (Ypt _) _ _ _) p _
  have E : Hb e i=fun x => We e x*bf e i x-th e/2*∑ k, Dv (ee k) (Dv (ee k) (bf e i)) x := by
    ext x; unfold Hb bf; simp only [DpD (Ypt _),DpD (Dpt (Ypt _) _ _ _),t0,t1,nsz,Fin.sum_univ_three]; unfold Dp
    --> x : Space  ⊢ (long)
    generalize ga (ba i) (zp (bc e i)) x=G
    --> G : ℝ  ⊢ (long)
    generalize sec i=j at *
    --> j : ℕ;  s : j < 5  ⊢ (long)
    interval_cases j <;> simp only [Yp] <;> dv <;> simp [mm,zp] <;> ring
  have L := WL e N.l
  --> L : L2 fun x => We e x * bf e i x
  refine ⟨N,E ▸ L.sub ((memLp_finsetSum _ fun k _ => (M k).d k).const_mul _),fun f F => ?_⟩
  --> f : Space → ℝ;  F : Ni f
  --> ⊢ HI (fun x => th e / 2 * ∑ k, Dv (ee k) (bf e i) x * Dv (ee k) f x + We e x * bf e i x * f x) (ip (Hb e i) f)
  have K (k) : ip (Dv (ee k) (bf e i)) (Dv (ee k) f)=-ip (Dv (ee k) (Dv (ee k) (bf e i))) f := integral_mul_fderiv_eq_neg_fderiv_mul_of_integrable (hip ((M k).d k) F.l).1 (hip (N.d k) (F.d k)).1 (hip (N.d k) F.l).1 (fun x _ => (M k).s.df x) fun x _ => F.s.df x
  refine (((HI.all fun k => hip (N.d k) (F.d k)).mul _).add (hip L F.l)).cg (fun _ => rfl) ?_
  --> ⊢ ip (Hb e i) f = th e / 2 * ∑ i_1, ip (Dv (ee i_1) (bf e i)) (Dv (ee i_1) f) + ip (fun x => We e x * bf e i x) f
  exact (((hip L F.l).sub ((HI.all fun k => hip ((M k).d k) F.l).mul (th e/2))).cg (fun x => by simp only [E,← sum_mul]; ring) (by simp [K]; ring)).2
lemma bL (e i) (h : i<NB) : L2 (bf e i) := (bW e i h).1.l
lemma gI (e) {i j} (hi : i<NB) (hj : j<NB) {a b : ℝ} (a0 : 0≤a) (b0 : 0≤b) (u0 u1 v0 v1) : HI (fun x => (u0+u1*‖x-zp (bc e i)‖^2)*(v0+v1*‖x-zp (bc e j)‖^2)*bf e i x*bf e j x*(exp (-a*‖x‖^2)*exp (-b*‖x-zp (tt e)‖^2))) (if sec i=sec j then GI e i j a b u0 u1 v0 v1 else 0) := by
  obtain ⟨s,p⟩ := f3 i hi
  --> s : sec i < 5;  p : 0 < ba i
  obtain ⟨t,q⟩ := f3 j hj
  --> t : sec j < 5;  q : 0 < ba j
  refine (YI (by pos) _ _ _ _ _ _ _ _ s t).cf fun x => ?_
  --> x : Space
  --> ⊢ … = Yp (sec i) x * Yp (sec j) x * rad (ba i + ba j + (a + b)) (ba i * bc e i + ba j * bc e j + b * tt e) (ba i * bc e i ^ 2 + ba j * bc e j ^ 2 + b * tt e ^ 2) (bc e i) (bc e j) u0 u1 v0 v1 x
  simp only [rad,bf,ga]
  --> ⊢ … * (Yp (sec i) x * rexp (-ba i * ‖x - zp (bc e i)‖ ^ 2)) * (Yp (sec j) x * rexp (-ba j * ‖x - zp (bc e j)‖ ^ 2)) * … = Yp (sec i) x * Yp (sec j) x * ((u0 + u1 * ‖x - zp (bc e i)‖ ^ 2) * (v0 + v1 * ‖x - zp (bc e j)‖ ^ 2) * rexp (-(ba i + ba j + (a + b)) * ‖x‖ ^ 2 + 2 * … * x.ofLp 2 - …))
  rw [show ∀ u v y z a b c d : ℝ, u*v*(y*exp a)*(z*exp b)*(exp c*exp d)=y*z*(u*v*exp (a+b+c+d)) by intros; simp only [exp_add]; /-> ⊢ u✝ * v✝ * (y✝ * rexp a✝) * (z✝ * rexp b✝) * (rexp c✝ * rexp d✝) = y✝ * z✝ * (u✝ * v✝ * (rexp a✝ * rexp b✝ * rexp c✝ * rexp d✝)) -/ ring]
  --> ⊢ Yp (sec i) x * Yp (sec j) x * (… * rexp (-ba i * ‖x - zp (bc e i)‖ ^ 2 + -ba j * ‖x - zp (bc e j)‖ ^ 2 + -a * ‖x‖ ^ 2 + -b * ‖x - zp (tt e)‖ ^ 2)) = …
  congr 3; simp only [nsz]; rw [nsq]; /-> ⊢ -ba i * (x.ofLp 0 ^ 2 + x.ofLp 1 ^ 2 + (x.ofLp 2 - bc e i) ^ 2) + -ba j * (x.ofLp 0 ^ 2 + x.ofLp 1 ^ 2 + (x.ofLp 2 - bc e j) ^ 2) + -a * (x.ofLp 0 ^ 2 + x.ofLp 1 ^ 2 + x.ofLp 2 ^ 2) + -b * (x.ofLp 0 ^ 2 + x.ofLp 1 ^ 2 + (x.ofLp 2 - tt e) ^ 2) = -(ba i + ba j + (a + b)) * (x.ofLp 0 ^ 2 + x.ofLp 1 ^ 2 + x.ofLp 2 ^ 2) + … - … -/ ring
lemma gI0 (e) {i j} (hi : i<NB) (hj : j<NB) (u0 u1 v0 v1) : HI (fun x => (u0+u1*‖x-zp (bc e i)‖^2)*(v0+v1*‖x-zp (bc e j)‖^2)*bf e i x*bf e j x) (if sec i=sec j then GI e i j 0 0 u0 u1 v0 v1 else 0) := (gI e hi hj le_rfl le_rfl _ _ _ _).cf (by simp)
lemma nzI (e k) (x : ℝ) : (if nz e k=0 then 0 else cw e k*x)=cw e k*x := by by_cases h : cw e k=0 <;> simp [nz,h]
lemma gW (e) {i j} (hi : i<NB) (hj : j<NB) (u0 u1) : HI (fun x => (u0+u1*‖x-zp (bc e i)‖^2)*bf e i x*bf e j x*We e x) (if sec i=sec j then GW e i j u0 u1 else 0) := by
  refine (HI.sum (range NK) fun k h => (gI e hi hj (f2 k (mem_range.1 h)).1 (f2 k (mem_range.1 h)).2 u0 u1 1 0).mul (cw e k)).cg (fun x => ?_) ?_
  --> x : Space
  --> ⊢ … = ∑ i_1 ∈ range NK, cw e i_1 * ((u0 + u1 * ‖x - zp (bc e i)‖ ^ 2) * (1 + 0 * ‖x - zp (bc e j)‖ ^ 2) * bf e i x * bf e j x * (rexp (-al i_1 * ‖x‖ ^ 2) * rexp (-be i_1 * ‖x - zp (tt e)‖ ^ 2)))
  · rw [We,Wf,mul_sum]; sc k h; /-> k : ℕ;  h : k ∈ range NK  ⊢ … * (cw e k * (rexp (-al k * ‖x‖ ^ 2) * rexp (-be k * ‖x - zp (tt e)‖ ^ 2))) = cw e k * (… * (rexp (-al k * ‖x‖ ^ 2) * rexp (-be k * ‖x - zp (tt e)‖ ^ 2))) -/ ring
  --> ⊢ … = ∑ i_1 ∈ range NK, cw e i_1 * if sec i = sec j then GI e i j (al i_1) (be i_1) u0 u1 1 0 else 0
  · split_ifs
    --> h✝ : sec i = sec j  ⊢ GW e i j u0 u1 = ∑ x ∈ range NK, cw e x * GI e i j (al x) (be x) u0 u1 1 0
    · simp only [GW,nzI]; /-> ⊢ ∑ x ∈ range NK, cw e x * II (mm (sec i)) (ba i + ba j + (al x + be x)) (pb e i j + be x * tt e) (pq e i j + be x * tt e ^ 2) (bc e i) (bc e j) u0 u1 1 0 = … -/ rfl
    --> h✝ : ¬sec i = sec j  ⊢ 0 = ∑ x ∈ range NK, cw e x * 0
    · simp
lemma gS (e) {i j} (hi : i<NB) (hj : j<NB) : ip (bf e i) (bf e j)=GS e i j := ((gI0 e hi hj 1 0 1 0).cf (by simp)).2
lemma gH (e) {i j} (hi : i<NB) (hj : j<NB) : ip (Hb e i) (bf e j)=GH e i j := by
  wlog h : j ≤ i
  --> this : ∀ [FA : FF0] (e : ℕ) {i j : ℕ}, i < NB → j < NB → j ≤ i → ip (Hb e i) (bf e j) = GH e i j
  --> h : ¬j ≤ i
  · rw [((bW e i hi).2.2 _ (bW e j hj).1).eq ((bW e j hj).2.2 _ (bW e i hi).1) fun x => by simp only [Fin.sum_univ_three]; ring,this e hj hi (by omega)]
    --> ⊢ GH e j i = GH e i j
    simp only [GH,max_comm i,min_comm i,eq_comm (a := sec i)]
  --> h : j ≤ i
  refine (((gI0 e hi hj (t0 e i) (t1 e i) 1 0).add (gW e hi hj 1 0)).cg (fun x => by unfold Hb; ring) ?_).2
  --> ⊢ GH e i j = (if sec i = sec j then GI e i j 0 0 (t0 e i) (t1 e i) 1 0 else 0) + if sec i = sec j then GW e i j 1 0 else 0
  rw [GH]; split_ifs with s
  swap; /-> s : ¬sec i = sec j  ⊢ 0 = 0 + 0 -/ simp
  --> s : sec i = sec j
  --> ⊢ HL e (rp (max i j)) (rp (min i j)) = GI e i j 0 0 (t0 e i) (t1 e i) 1 0 + GW e i j 1 0
  obtain ⟨-,a,b,c,d,f,g⟩ := f16 i hi
  --> a : rp (rp i) = rp i;  b : ba (rp i) = ba i;  c : bz (rp i) = bz i;  d : bl (rp i) = bl i
  --> f : mm (sec (rp i)) = mm (sec i)
  --> g : ∀ j < NB, i < j ∨ sec i ≠ sec j ∨ rp j ≤ rp i ∧ sec (rp i) = sec (rp j)
  obtain ⟨-,-,b',c',d',f',-⟩ := f16 j hj
  --> b' : ba (rp j) = ba j;  c' : bz (rp j) = bz j;  d' : bl (rp j) = bl j
  --> f' : mm (sec (rp j)) = mm (sec j)
  rw [max_eq_left h,min_eq_right h,HL,if_pos (by have := g j hj; /-> this : i < j ∨ sec i ≠ sec j ∨ rp j ≤ rp i ∧ sec (rp i) = sec (rp j)  ⊢ rp j ≤ rp i ∧ sec (rp i) = sec (rp j) ∧ rp (rp i) = rp i -/ omega)]
  --> ⊢ H0 e (rp i) (rp j) = GI e i j 0 0 (t0 e i) (t1 e i) 1 0 + GW e i j 1 0
  simp only [H0,GI,GW,pb,pq,t0,t1,bc,b,c,d,f,b',c',d']
lemma gQ (e) {i j} (hi : i<NB) (hj : j<NB) : ip (Hb e i) (Hb e j)=GQ e i j := by
  wlog h : j ≤ i
  --> this : ∀ [FA : FF0] (e : ℕ) {i j : ℕ}, i < NB → j < NB → j ≤ i → ip (Hb e i) (Hb e j) = GQ e i j
  --> h : ¬j ≤ i
  · rw [ipc,this e hj hi (by omega)]
    --> ⊢ GQ e j i = GQ e i j
    simp only [GQ,max_comm i,min_comm i,eq_comm (a := sec i)]
  --> h : j ≤ i
  have K (k) (h : k ∈ range NK) := f2 k (mem_range.1 h)
  --> K : ∀ k ∈ range NK, 0 ≤ al k ∧ 0 ≤ be k
  have W := (HI.sum _ fun k h => (HI.sum _ fun l m => (gI e hi hj (add_nonneg (K k h).1 (K l m).1) (add_nonneg (K k h).2 (K l m).2) 1 0 1 0).mul (cw e l)).mul (cw e k)).cf (g := fun x => bf e i x*bf e j x*(We e x*We e x)) fun x => by
    --> x : Space
    --> ⊢ bf e i x * bf e j x * (We e x * We e x) = ∑ i_1 ∈ range NK, cw e i_1 * ∑ i_2 ∈ range NK, cw e i_2 * ((1 + 0 * ‖x - zp (bc e i)‖ ^ 2) * (1 + 0 * ‖x - zp (bc e j)‖ ^ 2) * bf e i x * bf e j x * (rexp (-(al i_1 + al i_2) * ‖x‖ ^ 2) * rexp (-(be i_1 + be i_2) * ‖x - zp (tt e)‖ ^ 2)))
    rw [We,Wf,Finset.sum_mul_sum]; simp only [mul_sum]; sc k h; sc l m; simp only [neg_add,add_mul,exp_add]; /-> k : ℕ;  h : k ∈ range NK;  l : ℕ;  m : l ∈ range NK  ⊢ (long) -/ ring
  --> W : HI (fun x => bf e i x * bf e j x * (We e x * We e x)) (∑ i_1 ∈ range NK, cw e i_1 * ∑ i_2 ∈ range NK, cw e i_2 * if sec i = sec j then GI e i j (al i_1 + al i_2) (be i_1 + be i_2) 1 0 1 0 else 0)
  refine (((((gI0 e hi hj (t0 e i) (t1 e i) (t0 e j) (t1 e j)).add (gW e hi hj (t0 e i) (t1 e i))).add (gW e hj hi (t0 e j) (t1 e j))).add W).cg (fun x => by unfold Hb; ring) ?_).2
  --> ⊢ GQ e i j = (((if sec i = sec j then GI e i j 0 0 (t0 e i) (t1 e i) (t0 e j) (t1 e j) else 0) + if sec i = sec j then GW e i j (t0 e i) (t1 e i) else 0) + if sec j = sec i then GW e j i (t0 e j) (t1 e j) else 0) + ∑ i_1 ∈ range NK, cw e i_1 * ∑ i_2 ∈ range NK, cw e i_2 * if sec i = sec j then GI e i j (al i_1 + al i_2) (be i_1 + be i_2) 1 0 1 0 else 0
  clear W
  simp only [GQ,eq_comm (a := sec j)]; split_ifs with s
  swap; /-> s : ¬sec i = sec j  ⊢ 0 = 0 + 0 + 0 + ∑ x ∈ range NK, cw e x * ∑ x ∈ range NK, cw e x * 0 -/ simp
  --> s : sec i = sec j
  --> ⊢ «GL» e (rp (max i j)) (rp (min i j)) = … + GW e i j (t0 e i) (t1 e i) + GW e j i (t0 e j) (t1 e j) + ∑ x ∈ range NK, cw e x * ∑ x_1 ∈ range NK, cw e x_1 * GI e i j (al x + al x_1) (be x + be x_1) 1 0 1 0
  obtain ⟨r,a,b,c,d,f,g⟩ := f16 i hi
  --> r : rp i < NB;  a : rp (rp i) = rp i;  b : ba (rp i) = ba i;  c : bz (rp i) = bz i
  --> d : bl (rp i) = bl i;  f : mm (sec (rp i)) = mm (sec i)
  --> g : ∀ j < NB, i < j ∨ sec i ≠ sec j ∨ rp j ≤ rp i ∧ sec (rp i) = sec (rp j)
  obtain ⟨r',-,b',c',d',f',-⟩ := f16 j hj
  --> r' : rp j < NB;  b' : ba (rp j) = ba j;  c' : bz (rp j) = bz j;  d' : bl (rp j) = bl j
  --> f' : mm (sec (rp j)) = mm (sec j)
  have g := g j hj
  --> g : i < j ∨ sec i ≠ sec j ∨ rp j ≤ rp i ∧ sec (rp i) = sec (rp j)
  obtain ⟨m,x⟩ := ((f15.2 _ r _ r').resolve_left (by omega)).resolve_left (by omega)
  --> m : pm (pc (rp i) (rp j)) = mm (sec (rp i))
  --> x : px (pc (rp i) (rp j)) 0 + px (pc (rp i) (rp j)) 1 = ba (rp i) + ba (rp j)
  rw [max_eq_left h,min_eq_right h,Numerics.GL,if_pos (by omega),Q0]
  --> ⊢ GI e (rp i) (rp j) 0 0 (t0 e (rp i)) (t1 e (rp i)) (t0 e (rp j)) (t1 e (rp j)) + GW e (rp i) (rp j) (t0 e (rp i)) (t1 e (rp i)) + GW e (rp j) (rp i) (t0 e (rp j)) (t1 e (rp j)) + Nm (mm (sec (rp i))) * WW e (pc (rp i) (rp j)) (pb e (rp i) (rp j)) (pq e (rp i) (rp j)) = …
  congr 1
  --> ⊢ GI e (rp i) (rp j) 0 0 (t0 e (rp i)) (t1 e (rp i)) (t0 e (rp j)) (t1 e (rp j)) + GW e (rp i) (rp j) (t0 e (rp i)) (t1 e (rp i)) + GW e (rp j) (rp i) (t0 e (rp j)) (t1 e (rp j)) = GI e i j 0 0 (t0 e i) (t1 e i) (t0 e j) (t1 e j) + GW e i j (t0 e i) (t1 e i) + GW e j i (t0 e j) (t1 e j)
  · simp only [GI,GW,pb,pq,t0,t1,bc,b,c,d,f,b',c',d',f']
  --> ⊢ Nm (mm (sec (rp i))) * WW e (pc (rp i) (rp j)) (pb e (rp i) (rp j)) (pq e (rp i) (rp j)) = ∑ x ∈ range NK, cw e x * ∑ x_1 ∈ range NK, cw e x_1 * GI e i j (al x + al x_1) (be x + be x_1) 1 0 1 0
  simp only [WW,mul_assoc,nzI]
  simp only [mul_sum (range NK)]
  rw [symsum _ fun k l => by rw [add_comm (al k),add_comm (be k)]; /-> k l : ℕ  ⊢ cw e k * (cw e l * GI e i j (al l + al k) (be l + be k) 1 0 1 0) = cw e l * (cw e k * GI e i j (al l + al k) (be l + be k) 1 0 1 0) -/ ring]
  sc k hk
  --> k : ℕ;  hk : k ∈ range NK  ⊢ (long)
  have E (l) (hl : l<NK) : GI e i j (al k+al l) (be k+be l) 1 0 1 0=Nm (mm (sec (rp i)))*(W2 (pc (rp i) (rp j)) (kc k) (kc l)*exp (sqr (pb e (rp i) (rp j)/2+be k*tt e+(pb e (rp i) (rp j)/2+be l*tt e))*W1 (pc (rp i) (rp j)) (kc k) (kc l)-(pq e (rp i) (rp j)/2+be k*tt e^2+(pq e (rp i) (rp j)/2+be l*tt e^2)))) := by
    simp only [GI,II,I0,W2,W1,m,x,f15.1 l hl,f15.1 k (mem_range.1 hk),sqr,pb,pq,bc,b,c,d,f,b',c',d',one_div,sqrt_inv,inv_pow]
    rw [show ba i+ba j+(al k+be k)+(al l+be l)=ba i+ba j+(al k+al l+(be k+be l)) by ring]
    generalize ba i+ba j+(al k+al l+(be k+be l))=p
    --> p : ℝ  ⊢ (long)
    ring_nf
  rw [mem_range] at hk
  --> hk : k < NK  ⊢ (long)
  simp only [mul_add,mul_sum]; congr 1
  --> ⊢ Nm (mm (sec (rp i))) * (cw e k * (cw e k * (W2 (pc (rp i) (rp j)) (kc k) (kc k) * rexp (sqr (pb e (rp i) (rp j) / 2 + be k * tt e + (pb e (rp i) (rp j) / 2 + be k * tt e)) * W1 (pc (rp i) (rp j)) (kc k) (kc k) - (pq e (rp i) (rp j) / 2 + be k * tt e ^ 2 + (pq e (rp i) (rp j) / 2 + be k * tt e ^ 2)))))) = cw e k * (cw e k * GI e i j (al k + al k) (be k + be k) 1 0 1 0)
  · rw [E k hk]; /-> ⊢ … = cw e k * (cw e k * (Nm (mm (sec (rp i))) * (W2 (pc (rp i) (rp j)) (kc k) (kc k) * rexp (sqr (pb e (rp i) (rp j) / 2 + be k * tt e + (pb e (rp i) (rp j) / 2 + be k * tt e)) * W1 (pc (rp i) (rp j)) (kc k) (kc k) - (pq e (rp i) (rp j) / 2 + be k * tt e ^ 2 + (pq e (rp i) (rp j) / 2 + be k * tt e ^ 2)))))) -/ ring
  · sc l hl; rw [E l ((mem_range.1 hl).trans hk)]; /-> l : ℕ;  hl : l ∈ range k  ⊢ (long) -/ ring
def fn (e : ℕ) (X Y : ℕ → ℝ) : Fn := fun x => lc NB X (bf e) x+lc NB Y (Hb e) x
lemma bH (e i) (h : i<NB) : L2 (Hb e i) := (bW e i h).2.1
lemma fnL (e X Y) : L2 (fn e X Y) := (lcL (bL e) X).add (lcL (bH e) Y)
lemma fnip {e X Y g} (h : L2 g) : ip (fn e X Y) g=∑ p ∈ range NB, (X p*ip (bf e p) g+Y p*ip (Hb e p) g) := by
  rw [sum_add_distrib,← lcip (bL e) h,← lcip (bH e) h]
  --> ⊢ ip (fn e X Y) g = ip (lc NB X (bf e)) g + ip (lc NB Y (Hb e)) g
  exact (((hip (lcL (bL e) X) h).add (hip (lcL (bH e) Y) h)).cf fun x => add_mul _ _ _).2
lemma fnfn (e X Y Z W) : ip (fn e X Y) (fn e Z W)=∑ p ∈ range NB, (X p*∑ q ∈ range NB, (Z q*GS e p q+W q*GH e q p)+Y p*∑ q ∈ range NB, (Z q*GH e p q+W q*GQ e p q)) := by
  rw [fnip (fnL _ _ _)]; sc p a; rw [mem_range] at a
  --> p : ℕ;  a : p < NB  ⊢ X p * ip (bf e p) (fn e Z W) + Y p * ip (Hb e p) (fn e Z W) = … + …
  rw [ipc,ipc (Hb e p),fnip (bL e p a),fnip (bH e p a)]; congr 2 <;> sc q b <;> rw [mem_range] at b
  --> q : ℕ;  b : q < NB
  --> ⊢ Z q * ip (bf e q) (bf e p) + W q * ip (Hb e q) (bf e p) = Z q * GS e p q + W q * GH e q p
  · rw [ipc,gS e a b,gH e b a]
  --> q : ℕ;  b : q < NB
  --> ⊢ Z q * ip (bf e q) (Hb e p) + W q * ip (Hb e q) (Hb e p) = Z q * GH e p q + W q * GQ e p q
  · rw [ipc,gH e a b,ipc,gQ e a b]
def Uf (e i) := lc NB (UU e i) (bf e)
def gf (e k) := fn e (gx k) (gy e k)
lemma UW (e i) : WH e (Uf e i) (lc NB (UU e i) (Hb e)) := lcW (bS e) (bW e) _
lemma UN (e m c) : Ni (lc m c (Uf e)) := lcN (fun i => (UW e i).1.s) (fun i _ => (UW e i).1) c
lemma core {e f} (he : e<NE) (h : Ni f) (m c) : qf e (fun x => f x-lc m c (Uf e) x)+2*∑ i ∈ range m, c i*∑ k ∈ range 62, MM e i k*ip (gf e k) f-∑ i ∈ range m, ∑ j ∈ range m, c i*Lm e i j*c j ≤ qf e f+de e*ip f f := by
  obtain ⟨U,H,W⟩ := lcW (n := m) (fun i => (UW e i).1.s) (fun i _ => UW e i) c
  --> U : Ni (lc m c (Uf e));  H : L2 (lc m c fun i => lc NB (UU e i) (Hb e))
  --> W : ∀ (f : Space → ℝ), Ni f → HI (fun x => th e / 2 * ∑ k, Dv (ee k) (lc m c (Uf e)) x * Dv (ee k) f x + We e x * lc m c (Uf e) x * f x) (ip (lc m c fun i => lc NB (UU e i) (Hb e)) f)
  have d := (f6 e he).1
  --> d : 0 < de e
  let w i := fn e (wx e i) (wy e i)
  have wl (i) (_ : i < m) : L2 (w i) := fnL _ _ _
  have hl (i) (_ : i < m) := (UW e i).2.1
  --> hl : ∀ i < m, L2 (lc NB (UU e i) (Hb e))
  have L := lcL wl c
  --> L : L2 (lc m c w)
  have a : ∑ i ∈ range m, ∑ j ∈ range m, c i*Lm e i j*c j=ip (lc m c fun i => lc NB (UU e i) (Hb e)) (lc m c (Uf e))+(de e)⁻¹*ip (lc m c w) (lc m c w) := by
    rw [lcip hl U.l,lcip wl L,mul_sum,← sum_add_distrib]; sc i hi
    --> i : ℕ;  hi : i ∈ range m
    --> ⊢ ∑ j ∈ range m, c i * Lm e i j * c j = c i * ip (lc NB (UU e i) (Hb e)) (lc m c (Uf e)) + (de e)⁻¹ * (c i * ip (w i) (lc m c w))
    rw [iplc wl (fnL _ _ _),iplc (fun i _ => (UW e i).1.l) (UW e i).2.1]
    --> ⊢ ∑ j ∈ range m, c i * Lm e i j * c j = c i * ∑ i_1 ∈ range m, c i_1 * ip (lc NB (UU e i) (Hb e)) (Uf e i_1) + (de e)⁻¹ * (c i * ∑ i_1 ∈ range m, c i_1 * ip (fn e (wx e i) (wy e i)) (w i_1))
    simp only [mul_sum,← sum_add_distrib]; sc j hj
    --> j : ℕ;  hj : j ∈ range m
    --> ⊢ c i * Lm e i j * c j = c i * (c j * ip (lc NB (UU e i) (Hb e)) (Uf e j)) + (de e)⁻¹ * (c i * (c j * ip (fn e (wx e i) (wy e i)) (w j)))
    have : ip (lc NB (UU e i) (Hb e)) (Uf e j)=∑ p ∈ range NB, UU e i p*HU e j p := by
      rw [lcip (bH e) (UW e j).1.l]; sc p a; rw [mem_range] at a
      --> p : ℕ;  a : p < NB  ⊢ UU e i p * ip (Hb e p) (Uf e j) = UU e i p * HU e j p
      rw [Uf,iplc (bL e) (bH e p a)]; congr 1; sc q b; /-> q : ℕ;  b : q ∈ range NB  ⊢ UU e j q * ip (Hb e p) (bf e q) = UU e j q * GH e p q -/ rw [gH e a (mem_range.1 b)]
    rw [this]; simp only [w,fnfn,Lm,Wx,Wy]; ring
  have b : ∑ i ∈ range m, c i*∑ k ∈ range 62, MM e i k*ip (gf e k) f=ip (lc m c fun i => lc NB (UU e i) (Hb e)) f-ip (lc m c w) f := by
    rw [lcip hl h.l,lcip wl h.l,← sum_sub_distrib]; sc i hi
    --> i : ℕ;  hi : i ∈ range m
    --> ⊢ c i * ∑ k ∈ range 62, MM e i k * ip (gf e k) f = c i * ip (lc NB (UU e i) (Hb e)) f - c i * ip (w i) f
    rw [← mul_sub]; congr 1
    --> ⊢ ∑ k ∈ range 62, MM e i k * ip (gf e k) f = ip (lc NB (UU e i) (Hb e)) f - ip (w i) f
    simp only [w,gf,fnip h.l,lcip (bH e) h.l,mul_sum,← sum_sub_distrib]
    --> ⊢ ∑ x ∈ range 62, ∑ i_1 ∈ range NB, MM e i x * (gx x i_1 * ip (bf e i_1) f + gy e x i_1 * ip (Hb e i_1) f) = ∑ x ∈ range NB, (UU e i x * ip (Hb e x) f - (wx e i x * ip (bf e x) f + wy e i x * ip (Hb e x) f))
    rw [Finset.sum_comm]; sc p hp
    --> p : ℕ;  hp : p ∈ range NB
    --> ⊢ ∑ x ∈ range 62, MM e i x * (gx x p * ip (bf e p) f + gy e x p * ip (Hb e p) f) = UU e i p * ip (Hb e p) f - (wx e i p * ip (bf e p) f + wy e i p * ip (Hb e p) f)
    simp only [wx,wy,mul_add,sum_add_distrib,← mul_assoc,← sum_mul]; /-> ⊢ (∑ i_1 ∈ range 62, MM e i i_1 * gx i_1 p) * ip (bf e p) f + (∑ i_1 ∈ range 62, MM e i i_1 * gy e i_1 p) * ip (Hb e p) f = UU e i p * ip (Hb e p) f - ((-∑ k ∈ range 62, MM e i k * gx k p) * ip (bf e p) f + (UU e i p - ∑ k ∈ range 62, MM e i k * gy e k p) * ip (Hb e p) f) -/ ring
  rw [a,b]
  --> ⊢ … + 2 * (ip (lc m c fun i => lc NB (UU e i) (Hb e)) f - ip (lc m c w) f) - (ip (lc m c fun i => lc NB (UU e i) (Hb e)) (lc m c (Uf e)) + (de e)⁻¹ * ip (lc m c w) (lc m c w)) ≤ qf e f + de e * ip f f
  have p := (qI e (h.sub U)).eq (((qI e h).sub ((W f h).mul 2)).add (W _ U)) fun x => by simp only [kin,Dv_sub h.s U.s,Fin.sum_univ_three]; /-> x : Space  ⊢ (long) -/ ring
  --> p : (qf e fun x => f x - lc m c (Uf e) x) = qf e f - 2 * ip (lc m c fun i => lc NB (UU e i) (Hb e)) f + ip (lc m c fun i => lc NB (UU e i) (Hb e)) (lc m c (Uf e))
  have q := ((((hip h.l h.l).mul (de e)).add ((hip L h.l).mul 2)).add ((hip L L).mul (de e)⁻¹)).nn fun x =>
    (show 0≤(de e*f x+lc m c w x)^2/de e by pos).trans_eq (by field_simp; /-> x : Space  ⊢ (de e * f x + lc m c w x) ^ 2 = de e * f x * (de e * f x + lc m c w x * 2) + lc m c w x ^ 2 -/ ring)
  --> q : 0 ≤ de e * ip f f + 2 * ip (lc m c w) f + (de e)⁻¹ * ip (lc m c w) (lc m c w)
  linarith
lemma dls {n k} (h : k<n) (c : ℕ → ℝ) : ∑ i ∈ range n, dl i k*c i=c k := by simp [dl,h]
lemma atom {s f} (hs : s<2) (h : Ni f) : 0 ≤ qf s f+de s*ip f f+∑ k ∈ range 24, ip (gf s (24*s+k)) f^2 := by
  have he : s<NE := by have := f1; /-> this : 4 < NE -/ omega
  obtain ⟨-,-,M,P⟩ := f18 s hs
  --> M : ∀ i < 24, ∀ k < 62, MM s i k = dl k (24 * s + i);  P : psd 24 fun i j => -Lm s i j - dl i j
  have K {f} (h : Ni f) (c : ℕ → ℝ) (z : ∀ k<24, ru (fj k) f (rr (fi s k))=∑ i ∈ range 24, ru (fj k) (Uf s i) (rr (fi s k))*c i) : ∑ i ∈ range 24, (c i+ip (gf s (24*s+i)) f)^2 ≤ qf s f+de s*ip f f+∑ k ∈ range 24, ip (gf s (24*s+k)) f^2 := by
    have a := core he h 24 c
    --> a : (qf s fun x => f x - lc 24 c (Uf s) x) + 2 * ∑ i ∈ range 24, c i * ∑ k ∈ range 62, MM s i k * ip (gf s k) f - ∑ i ∈ range 24, ∑ j ∈ range 24, c i * Lm s i j * c j ≤ qf s f + de s * ip f f
    have b := count hs (h.sub (UN s 24 c)) fun k hk => by
      --> k : ℕ;  hk : k < 24  ⊢ ru (fj k) (fun x => f x - lc 24 c (Uf s) x) (rr (fi s k)) = 0
      have I {f : Fn} (h : Sm f) := sBI (smY (fj k)) (g := fun x => f (rr (fi s k) • x)) (by fp)
      --> I : ∀ {f : Space → ℝ}, ContDiff ℝ (↑⊤) f → HI (fun w => YY (fj k) ↑w * f (rr (fi s k) • ↑w)) (sB (YY (fj k)) fun x => f (rr (fi s k) • x))
      exact (((I h.s).sub (HI.sum (range 24) fun i _ => (I (UW s i).1.s).mul (c i))).cg (fun w => by simp only [lc,mul_sub,mul_sum,mul_left_comm]) (by have := z k hk; simp only [ru,mul_comm _ (c _)] at this; rw [this,sub_self])).2
    --> b : 0 ≤ qf s fun x => f x - lc 24 c (Uf s) x
    have p := P c
    simp only [mul_sub,sub_mul,mul_neg,neg_mul,sum_sub_distrib,Finset.sum_neg_distrib] at p
    --> p : 0 ≤ -∑ x ∈ range 24, ∑ x_1 ∈ range 24, c x * Lm s x x_1 * c x_1 - ∑ x ∈ range 24, ∑ x_1 ∈ range 24, c x * dl x x_1 * c x_1
    have : ∑ i ∈ range 24, (c i+ip (gf s (24*s+i)) f)^2=∑ i ∈ range 24, ∑ j ∈ range 24, c i*dl i j*c j+2*∑ i ∈ range 24, c i*∑ k ∈ range 62, MM s i k*ip (gf s k) f+∑ k ∈ range 24, ip (gf s (24*s+k)) f^2 := by
      rw [mul_sum,← sum_add_distrib,← sum_add_distrib]; sc i hi; rw [mem_range] at hi
      --> i : ℕ;  hi : i < 24
      --> ⊢ … = ∑ j ∈ range 24, c i * dl i j * c j + 2 * (c i * …) + ip (gf s (24 * s + i)) f ^ 2
      rw [sum_congr (s₁ := range 62) rfl fun k hk => by rw [M i hi k (mem_range.1 hk)],dls (by omega)]; simp [dl,hi]; /-> ⊢ … = c i * c i + 2 * (c i * ip (gf s (24 * s + i)) f) + ip (gf s (24 * s + i)) f ^ 2 -/ ring
    linarith
  let A : Matrix (Fin 24) (Fin 24) ℝ := fun k i => ru (fj k) (Uf s i) (rr (fi s k))
  let X (c : Fin 24 → ℝ) (i : ℕ) := if h : i<24 then c ⟨i,h⟩ else 0
  have E (c k) (h : k<24) : ∑ i ∈ range 24, ru (fj k) (Uf s i) (rr (fi s k))*X c i=A.mulVecLin c ⟨k,h⟩ := by
    rw [Finset.sum_range]; simp only [X,Fin.is_lt,dite_true]; /-> ⊢ ∑ x, ru (fj k) (Uf s ↑x) (rr (fi s k)) * c ⟨↑x, ⋯⟩ = A.mulVecLin c ⟨k, h⟩ -/ rfl
  obtain ⟨c,hc⟩ := LinearMap.surjective_of_injective (f := A.mulVecLin) ((injective_iff_map_eq_zero _).2 fun c z => by
    --> c : Fin 24 → ℝ;  z : A.mulVecLin c = 0  ⊢ c = 0
    have := K (f := fun _ => 0) (toNi contDiff_const .zero) (X c) fun k hk => by rw [E c k hk,z]; /-> k : ℕ;  hk : k < 24  ⊢ ru (fj k) (fun x => 0) (rr (fi s k)) = 0 ⟨k, hk⟩ -/ simp [ru,sB]
    --> this : ∑ i ∈ range 24, (X c i + ip (gf s (24 * s + i)) fun x => 0) ^ 2 ≤ ((qf s fun x => 0) + de s * ip (fun x => 0) fun x => 0) + ∑ k ∈ range 24, (ip (gf s (24 * s + k)) fun x => 0) ^ 2
    simp [ip,qf,kin,Dv_const] at this
    --> this : ∑ x ∈ range 24, X c x ^ 2 ≤ 0
    ext i
    --> i : Fin 24  ⊢ c i = 0 i
    simpa [X] using (Finset.single_le_sum (f := fun i => X c i^2) (fun _ _ => sq_nonneg _) (mem_range.2 i.2)).trans this) fun k => ru (fj k) f (rr (fi s k))
  --> c : Fin 24 → ℝ;  hc : A.mulVecLin c = fun k => ru (fj ↑k) f (rr (fi s ↑k))
  exact le_trans (by pos) (K h (X c) fun k hk => by rw [E c k hk,hc])
lemma gf48 {e k} (he : e<NE) (hk : k<48) : gf e k=lc NB (gx k) (bf e) := by
  ext x; /-> x : Space  ⊢ gf e k x = lc NB (gx k) (bf e) x -/ exact add_eq_left.2 (Finset.sum_eq_zero fun p h => by simp [f17.1 e he k hk p (mem_range.1 h)])
lemma atom2 {s e f} (hs : s<2) (he : e<NE) (h : Ni f) : ∃ v, HI (fun x => th s/2*kin f x+(Wf (cw s) ‖x‖ ‖x-zp (tt e)‖+de s)*f x^2) v ∧ 0 ≤ v+∑ k ∈ range 24, ip (gf e (24*s+k)) f^2 := by
  let p := zp (s*tt e)
  have m := measurePreserving_add_right volume p
  --> m : MeasurePreserving (fun x => x + p) volume volume
  have N : Ni fun x => f (x+p) := ⟨h.s.comp (by fp),h.l.comp_measurePreserving m,fun k => by rw [show Dv (ee k) _=_ from funext fun x => Dv_shift (f := f) (x := x) p]; /-> k : Fin 3  ⊢ L2 fun x => Dv (ee k) f (x + p) -/ exact (h.d k).comp_measurePreserving m⟩
  obtain ⟨b,c,-⟩ := f18 s hs
  --> b : ∀ k < 24, ∀ p < NB, gx (24 * s + k) p = 0 ∨ bl p = ↑s
  --> c : ∀ k < NK, cw s k = 0 ∨ (if s = 0 then be k else al k) = 0
  have t := (f10 s hs).1
  --> t : tt s = 0
  refine ⟨_,(((qI s N).add ((hip N.l N.l).mul (de s))).mp (measurePreserving_sub_right volume p)).cf fun x => ?_,(atom hs N).trans_eq ?_⟩
  --> x : Space
  --> ⊢ … = th s / 2 * kin (fun x => f (x + p)) (x - p) + We s (x - p) * f (x - p + p) ^ 2 + de s * (f (x - p + p) * f (x - p + p))
  · have : We s (x-p)=Wf (cw s) ‖x‖ ‖x-zp (tt e)‖ := by
      unfold We Wf; sc k hk
      --> k : ℕ;  hk : k ∈ range NK
      --> ⊢ cw s k * (rexp (-al k * ‖x - p‖ ^ 2) * rexp (-be k * ‖x - p - zp (tt s)‖ ^ 2)) = cw s k * (rexp (-al k * ‖x‖ ^ 2) * rexp (-be k * ‖x - zp (tt e)‖ ^ 2))
      rcases c k (mem_range.1 hk) with z|z
      --> z : cw s k = 0
      · simp [z]
      --> z : (if s = 0 then be k else al k) = 0
      · simp only [p]; /-> ⊢ cw s k * (rexp (-al k * ‖x - zp (↑s * tt e)‖ ^ 2) * rexp (-be k * ‖x - zp (↑s * tt e) - zp (tt s)‖ ^ 2)) = … -/ interval_cases s <;> simp at z <;> simp [z,t]
    simp only [this,kin_shift,sub_add_cancel]; /-> ⊢ … = th s / 2 * kin f x + Wf (cw s) ‖x‖ ‖x - zp (tt e)‖ * f x ^ 2 + de s * (f x * f x) -/ ring
  --> ⊢ ((qf s fun x => f (x + p)) + de s * ip (fun x => f (x + p)) fun x => f (x + p)) + ∑ k ∈ range 24, (ip (gf s (24 * s + k)) fun x => f (x + p)) ^ 2 = ((qf s fun x => f (x + p)) + de s * ip (fun x => f (x + p)) fun x => f (x + p)) + …
  · congr 1; sc k hk; rw [mem_range] at hk; congr 1
    --> k : ℕ;  hk : k < 24  ⊢ (ip (gf s (24 * s + k)) fun x => f (x + p)) = ip (gf e (24 * s + k)) f
    rw [gf48 (by have := f1; omega) (by omega),gf48 he (by omega),ip,ip]
    --> ⊢ ∫ (x : Space), lc NB (gx (24 * s + k)) (bf s) x * f (x + p) = ∫ (x : Space), lc NB (gx (24 * s + k)) (bf e) x * f x
    conv_rhs => rw [← integral_add_right_eq_self _ p]
    --> ⊢ … = ∫ (x : Space), lc NB (gx (24 * s + k)) (bf e) (x + p) * f (x + p) ∂volume
    ic x; congr 1; unfold lc; sc i hi
    --> x : Space;  i : ℕ;  hi : i ∈ range NB
    --> ⊢ gx (24 * s + k) i * bf s i x = gx (24 * s + k) i * bf e i (x + p)
    rcases b k hk i (mem_range.1 hi) with z|z
    --> z : gx (24 * s + k) i = 0
    · simp [z]
    --> z : bl i = ↑s
    unfold bf; congr 2
    --> ⊢ Yp (sec i) x = Yp (sec i) (x + p)
    · rcases sec i with _|_|_|_|j <;> simp [Yp,p,zp]
    --> ⊢ ga (ba i) (zp (bc s i)) x = ga (ba i) (zp (bc e i)) (x + p)
    · simp only [ga,nsz,bc,z,t]; /-> ⊢ rexp (-ba i * (x.ofLp 0 ^ 2 + x.ofLp 1 ^ 2 + (x.ofLp 2 - (bz i + ↑s * 0)) ^ 2)) = rexp (-ba i * ((x + p).ofLp 0 ^ 2 + (x + p).ofLp 1 ^ 2 + ((x + p).ofLp 2 - (bz i + ↑s * tt e)) ^ 2)) -/ simp [p,zp]
lemma trE (e) : ∑ k ∈ range 14, ip (gf e (48+k)) (gf e (48+k))=tr e := by
  unfold tr; sc k hk; rw [gf,fnfn]; sc p hp
  --> k : ℕ;  hk : k ∈ range 14;  p : ℕ;  hp : p ∈ range NB
  --> ⊢ gx (48 + k) p * ∑ q ∈ range NB, (gx (48 + k) q * GS e p q + gy e (48 + k) q * GH e q p) + gy e (48 + k) p * ∑ q ∈ range NB, (gx (48 + k) q * GH e p q + gy e (48 + k) q * GQ e p q) = gy e (48 + k) p * ∑ q ∈ range NB, gy e (48 + k) q * GQ e p q
  have z (p) (h : p ∈ range NB) := f17.2 k (mem_range.1 hk) p (mem_range.1 h)
  --> z : ∀ p ∈ range NB, gx (48 + k) p = 0
  rw [z p hp,zero_mul,zero_add]; congr 1; sc q hq; /-> q : ℕ;  hq : q ∈ range NB  ⊢ gx (48 + k) q * GH e p q + gy e (48 + k) q * GQ e p q = gy e (48 + k) q * GQ e p q -/ simp [z q hq]
lemma gfC (e k) : Continuous (gf e k) := by
  have := fun i => (bS e i).continuous
  --> this : ∀ (i : ℕ), Continuous (bf e i)
  unfold gf fn lc Hb; /-> ⊢ Continuous fun x => ∑ i ∈ range NB, gx k i * bf e i x + ∑ i ∈ range NB, gy e k i * ((t0 e i + t1 e i * ‖x - zp (bc e i)‖ ^ 2 + We e x) * bf e i x) -/ fp
lemma lehmann {e f} (he : e<NE) (e2 : 2≤e) (h : Ni f) (W : ∀ᵐ x : Space, Wf (cc e 1) ‖x‖ ‖x-zp (tt e)‖ ≤ -(de 0+de 1)) : 0 ≤ qf e f+de e*ip f f+∑ k ∈ range 14, ip (gf e (48+k)) f^2 := by
  let c k := ip (gf e k) f
  have a := core he h 62 c
  --> a : (qf e fun x => f x - lc 62 c (Uf e) x) + 2 * ∑ i ∈ range 62, c i * ∑ k ∈ range 62, MM e i k * ip (gf e k) f - ∑ i ∈ range 62, ∑ j ∈ range 62, c i * Lm e i j * c j ≤ qf e f + de e * ip f f
  have U := UN e 62 c
  --> U : Ni (lc 62 c (Uf e))
  have N := h.sub U
  --> N : Ni fun x => f x - lc 62 c (Uf e) x
  obtain ⟨v,v1,v2⟩ := atom2 (s := 0) (by simp) he N
  --> v : ℝ
  --> v1 : HI (fun x => th 0 / 2 * kin (fun x => f x - lc 62 c (Uf e) x) x + (Wf (cw 0) ‖x‖ ‖x - zp (tt e)‖ + de 0) * (f x - lc 62 c (Uf e) x) ^ 2) v
  --> v2 : 0 ≤ v + ∑ k ∈ range 24, (ip (gf e (24 * 0 + k)) fun x => f x - lc 62 c (Uf e) x) ^ 2
  obtain ⟨w,w1,w2⟩ := atom2 (s := 1) (by simp) he N
  --> w : ℝ
  --> w1 : HI (fun x => th 1 / 2 * kin (fun x => f x - lc 62 c (Uf e) x) x + (Wf (cw 1) ‖x‖ ‖x - zp (tt e)‖ + de 1) * (f x - lc 62 c (Uf e) x) ^ 2) w
  --> w2 : 0 ≤ w + ∑ k ∈ range 24, (ip (gf e (24 * 1 + k)) fun x => f x - lc 62 c (Uf e) x) ^ 2
  have b := (v1.add w1).ae (qI e N) (W.mono fun x k => by
    --> x : Space;  k : Wf (cc e 1) ‖x‖ ‖x - zp (tt e)‖ ≤ -(de 0 + de 1)
    --> ⊢ th 0 / 2 * kin (fun x => f x - lc 62 c (Uf e) x) x + (Wf (cw 0) ‖x‖ ‖x - zp (tt e)‖ + de 0) * (f x - lc 62 c (Uf e) x) ^ 2 + (th 1 / 2 * kin (fun x => f x - lc 62 c (Uf e) x) x + (Wf (cw 1) ‖x‖ ‖x - zp (tt e)‖ + de 1) * (f x - lc 62 c (Uf e) x) ^ 2) ≤ th e / 2 * kin (fun x => f x - lc 62 c (Uf e) x) x + We e x * (f x - lc 62 c (Uf e) x) ^ 2
    simp only [Wf,cc,one_ne_zero,if_false,sub_mul,add_mul,sum_add_distrib,sum_sub_distrib] at k
    --> k : ∑ x_1 ∈ range NK, cw 0 x_1 * (rexp (-al x_1 * ‖x‖ ^ 2) * rexp (-be x_1 * ‖x - zp (tt e)‖ ^ 2)) + ∑ x_1 ∈ range NK, cw 1 x_1 * (rexp (-al x_1 * ‖x‖ ^ 2) * rexp (-be x_1 * ‖x - zp (tt e)‖ ^ 2)) - ∑ x_1 ∈ range NK, cw e x_1 * (rexp (-al x_1 * ‖x‖ ^ 2) * rexp (-be x_1 * ‖x - zp (tt e)‖ ^ 2)) ≤ -(de 0 + de 1)
    have p := mul_le_mul_of_nonneg_right k (sq_nonneg (f x-lc 62 c (Uf e) x))
    --> p : (∑ x_1 ∈ range NK, cw 0 x_1 * (rexp (-al x_1 * ‖x‖ ^ 2) * rexp (-be x_1 * ‖x - zp (tt e)‖ ^ 2)) + ∑ x_1 ∈ range NK, cw 1 x_1 * (rexp (-al x_1 * ‖x‖ ^ 2) * rexp (-be x_1 * ‖x - zp (tt e)‖ ^ 2)) - ∑ x_1 ∈ range NK, cw e x_1 * (rexp (-al x_1 * ‖x‖ ^ 2) * rexp (-be x_1 * ‖x - zp (tt e)‖ ^ 2))) * (f x - lc 62 c (Uf e) x) ^ 2 ≤ -(de 0 + de 1) * (f x - lc 62 c (Uf e) x) ^ 2
    have q := mul_le_mul_of_nonneg_right ((f8 e he).resolve_left (by omega)).1 (kin_nn (fun x => f x-lc 62 c (Uf e) x) x)
    --> q : (th 0 + th 1) * kin (fun x => f x - lc 62 c (Uf e) x) x ≤ th e * kin (fun x => f x - lc 62 c (Uf e) x) x
    simp only [We,Wf]; /-> ⊢ … + (∑ k ∈ range NK, cw 0 k * (rexp (-al k * ‖x‖ ^ 2) * rexp (-be k * ‖x - zp (tt e)‖ ^ 2)) + de 0) * (f x - lc 62 c (Uf e) x) ^ 2 + (… + (∑ k ∈ range NK, cw 1 k * (rexp (-al k * ‖x‖ ^ 2) * rexp (-be k * ‖x - zp (tt e)‖ ^ 2)) + de 1) * (f x - lc 62 c (Uf e) x) ^ 2) ≤ … + (∑ k ∈ range NK, cw e k * (rexp (-al k * ‖x‖ ^ 2) * rexp (-be k * ‖x - zp (tt e)‖ ^ 2))) * (f x - lc 62 c (Uf e) x) ^ 2 -/ linarith)
  --> b : v + w ≤ qf e fun x => f x - lc 62 c (Uf e) x
  have S (n) (E : ℕ → ℕ → ℝ) : ∑ i ∈ range 62, ∑ j ∈ range 62, c i*(∑ k ∈ range n, E k i*E k j)*c j=∑ k ∈ range n, (∑ i ∈ range 62, E k i*c i)^2 := by
    simp only [sq,mul_sum,sum_mul]; rw [Finset.sum_comm (s := range n)]; sc i hi; rw [Finset.sum_comm]; sc k hk; sc j hj; /-> i : ℕ;  hi : i ∈ range 62;  k : ℕ;  hk : k ∈ range n;  j : ℕ;  hj : j ∈ range 62  ⊢ c i * (E k i * E k j) * c j = E k j * c j * (E k i * c i) -/ ring
  have p := (f19 e he).resolve_left (by omega) c
  simp only [mul_add,add_mul,mul_sub,sub_mul,sum_add_distrib,sum_sub_distrib] at p
  rw [S 48 (EE e),S 14 fun k i => dl i (48+k),sum_congr (s₁ := range 14) rfl fun k hk => by rw [dls (by simp at hk; omega)]] at p
  --> p : 0 ≤ … - ∑ k ∈ range 48, (∑ i ∈ range 62, EE e k i * c i) ^ 2 + ∑ k ∈ range 14, c (48 + k) ^ 2
  have E (k) (hk : k<48) : ∑ i ∈ range 62, EE e k i*c i=ip (gf e k) fun x => f x-lc 62 c (Uf e) x := by
    have L : L2 (gf e k) := fnL _ _ _
    refine (((hip L h.l).sub (hip L U.l)).cg (fun x => mul_sub _ _ _) ?_).2.symm
    --> ⊢ ∑ i ∈ range 62, EE e k i * c i = ip (gf e k) f - ip (gf e k) (lc 62 c (Uf e))
    simp only [EE,sub_mul,sum_sub_distrib]
    --> ⊢ ∑ x ∈ range 62, dl x k * c x - ∑ x ∈ range 62, (∑ p ∈ range NB, gx k p * SU e x p) * c x = …
    rw [dls (by omega),iplc (fun i _ => (UW e i).1.l) L]; congr 1; sc i hi
    --> i : ℕ;  hi : i ∈ range 62  ⊢ (∑ p ∈ range NB, gx k p * SU e i p) * c i = c i * ip (gf e k) (Uf e i)
    rw [mul_comm,gf48 he hk,lcip (bL e) (UW e i).1.l]; congr 1; sc p a; rw [mem_range] at a
    --> p : ℕ;  a : p < NB  ⊢ gx k p * SU e i p = gx k p * ip (bf e p) (Uf e i)
    rw [Uf,iplc (bL e) (bL e p a)]; congr 1; sc q b; /-> q : ℕ;  b : q ∈ range NB  ⊢ UU e i q * GS e p q = UU e i q * ip (bf e p) (bf e q) -/ rw [gS e a (mem_range.1 b)]
  rw [sum_congr (s₁ := range 48) rfl fun k hk => by rw [E k (mem_range.1 hk)],Finset.sum_range_add _ 24 24] at p
  --> p : 0 ≤ … - (∑ x ∈ range 24, (ip (gf e x) fun x => f x - lc 62 c (Uf e) x) ^ 2 + ∑ x ∈ range 24, (ip (gf e (24 + x)) fun x => f x - lc 62 c (Uf e) x) ^ 2) + ∑ k ∈ range 14, c (48 + k) ^ 2
  have : ∑ i ∈ range 62, ∑ j ∈ range 62, c i*(2*MM e i j)*c j=2*∑ i ∈ range 62, c i*∑ k ∈ range 62, MM e i k*ip (gf e k) f := by
    simp only [mul_sum]; sc i hi; sc j hj; simp only [c]; /-> i : ℕ;  hi : i ∈ range 62;  j : ℕ;  hj : j ∈ range 62  ⊢ ip (gf e i) f * (2 * MM e i j) * ip (gf e j) f = 2 * (ip (gf e i) f * (MM e i j * ip (gf e j) f)) -/ ring
  simp only [mul_zero,zero_add,mul_one] at v2 w2
  --> v2 : 0 ≤ v + ∑ x ∈ range 24, (ip (gf e x) fun x => f x - lc 62 c (Uf e) x) ^ 2
  --> w2 : 0 ≤ w + ∑ x ∈ range 24, (ip (gf e (24 + x)) fun x => f x - lc 62 c (Uf e) x) ^ 2
  change _ ≤ _+∑ k ∈ range 14, c (48+k)^2
  --> ⊢ 0 ≤ qf e f + de e * ip f f + ∑ k ∈ range 14, c (48 + k) ^ 2
  linarith
end MC
section MD
structure BI (f : Fn) : Prop where
  m : Measurable f
  i : Integrable f
  b : ∃ C, ∀ x, ‖f x‖ ≤ C
macro "mx" : tactic => `(tactic| repeat first | rw [abs_of_nonneg (by linarith)] | rw [abs_of_nonpos (by linarith)] | rw [max_eq_right (by linarith)] | rw [max_eq_left (by linarith)])
lemma BI.add {f g} (a : BI f) (b : BI g) : BI fun x => f x+g x := by
  obtain ⟨C,c⟩ := a.b; obtain ⟨D,d⟩ := b.b
  exact ⟨a.m.add b.m,a.i.add b.i,_,fun x => norm_add_le_of_le (c x) (d x)⟩
lemma BI.bm {f g : Fn} {D} (a : BI f) (m : Measurable g) (d : ∀ x, ‖g x‖ ≤ D) : BI fun x => g x*f x := by
  obtain ⟨C,c⟩ := a.b
  --> C : ℝ;  c : ∀ (x : Space), ‖f x‖ ≤ C
  exact ⟨m.mul a.m,a.i.bdd_mul m.aestronglyMeasurable (.of_forall d),_,fun x => norm_mul_le_of_le (d x) (c x)⟩
lemma BI.cm {f} (a : BI f) (c : ℝ) : BI fun x => c*f x := a.bm measurable_const fun _ => le_rfl
lemma BI.mul {f g} (a : BI f) (b : BI g) : BI fun x => f x*g x := b.bm a.m a.b.choose_spec
lemma BI.sum {ι} (s : Finset ι) {f : ι → Fn} : (∀ i ∈ s, BI (f i)) → BI fun x => ∑ i ∈ s, f i x := by
  classical
  induction s using Finset.induction_on with
  --> ⊢ (∀ i ∈ ∅, BI (f i)) → BI fun x => ∑ i ∈ ∅, f i x
  | empty => exact fun _ => ⟨by simp,by simp,0,by simp⟩
  --> i : ι;  n : i ∉ s;  ih : (∀ i ∈ s, BI (f i)) → BI fun x => ∑ i ∈ s, f i x
  --> ⊢ (∀ i_1 ∈ insert i s, BI (f i_1)) → BI fun x => ∑ i ∈ insert i s, f i x
  | insert i s n ih => simp only [Finset.sum_insert n,Finset.forall_mem_insert]; /-> ⊢ (BI (f i) ∧ ∀ x ∈ s, BI (f x)) → BI fun x => f i x + ∑ i ∈ s, f i x -/ exact fun h => h.1.add (ih h.2)
lemma BI.pb {f} (h : BI f) : ∃ C, ∀ p, Integrable (fun y => f y/‖y-p‖) ∧ ∫ y, ‖f y/‖y-p‖‖ ≤ C := by
  obtain ⟨C,c⟩ := h.b
  --> C : ℝ;  c : ∀ (x : Space), ‖f x‖ ≤ C
  have m := h.m
  --> m : Measurable f
  have I := fun p => h.i.norm.hi.add (((((locI 1 (by simp)).integrableOn_isCompact (isCompact_closedBall 0 1)).integrable_indicator measurableSet_closedBall).hi.mp (measurePreserving_sub_right volume p)).mul C)
  --> I : ∀ (p : Space), HI (fun x => ‖f x‖ + C * (Metric.closedBall 0 1).indicator (fun x => (‖x‖ ^ 1)⁻¹) (x - p)) ((∫ (x : Space), ‖f x‖) + C * ∫ (x : Space), (Metric.closedBall 0 1).indicator (fun x => (‖x‖ ^ 1)⁻¹) x)
  have k (p y : Space) : ‖f y/‖y-p‖‖ ≤ ‖f y‖+C*(Metric.closedBall 0 1).indicator (fun x : Space => (‖x‖^1)⁻¹) (y-p) := by
    rw [norm_div,norm_norm]
    --> ⊢ ‖f y‖ / ‖y - p‖ ≤ ‖f y‖ + C * (Metric.closedBall 0 1).indicator (fun x => (‖x‖ ^ 1)⁻¹) (y - p)
    by_cases l : ‖y-p‖≤1
    --> l : ‖y - p‖ ≤ 1
    · rw [Set.indicator_of_mem (by simpa using l),pow_one]; /-> ⊢ ‖f y‖ / ‖y - p‖ ≤ ‖f y‖ + C * ‖y - p‖⁻¹ -/ exact le_add_of_nonneg_of_le (by pos) (mul_le_mul_of_nonneg_right (c y) (by pos))
    --> l : ¬‖y - p‖ ≤ 1
    · rw [Set.indicator_of_notMem (by simpa using l),mul_zero,add_zero]; /-> ⊢ ‖f y‖ / ‖y - p‖ ≤ ‖f y‖ -/ exact div_le_self (by pos) (not_le.1 l).le
  have J (p) := (I p).1.mono' (Measurable.aestronglyMeasurable (by fp)) (.of_forall (k p))
  --> J : ∀ (p : Space), Integrable (fun x => f x / ‖x - p‖) volume
  exact ⟨_,fun p => ⟨J p,(J p).norm.hi.le (I p) (k p)⟩⟩
def pot (f : Fn) (p : Space) := ∫ y, f y/‖y-p‖
lemma BI.p {f} (h : BI f) (p) : HI (fun y => f y/‖y-p‖) (pot f p) := (h.pb.choose_spec p).1.hi
def Dc (f g : Fn) := ∫ p : Space×Space, f p.1*g p.2/‖p.2-p.1‖
lemma BI.d {f g} (a : BI f) (b : BI g) : HI (fun p : Space×Space => f p.1*g p.2/‖p.2-p.1‖) (Dc f g) := by
  have m : AEStronglyMeasurable (fun p : Space×Space => f p.1*g p.2/‖p.2-p.1‖) (volume.prod volume) := Measurable.aestronglyMeasurable (by have := a.m; have := b.m; /-> this✝ : Measurable f;  this : Measurable g  ⊢ Measurable fun p => f p.1 * g p.2 / ‖p.2 - p.1‖ -/ fp)
  obtain ⟨C,c⟩ := b.pb
  --> C : ℝ
  --> c : ∀ (p : Space), Integrable (fun y => g y / ‖y - p‖) volume ∧ ∫ (y : Space), ‖g y / ‖y - p‖‖ ≤ C
  refine ⟨(integrable_prod_iff m).2 ⟨.of_forall fun x => ((c x).1.const_mul (f x)).cf fun y => mul_div_assoc _ _ _,(a.i.norm.mul_const C).mono' m.norm.integral_prod_right' (.of_forall fun x => ?_)⟩,rfl⟩
  --> x : Space  ⊢ ‖∫ (y : Space), ‖f (x, y).1 * g (x, y).2 / ‖(x, y).2 - (x, y).1‖‖‖ ≤ ‖f x‖ * C
  rw [norm_of_nonneg (by pos)]; simp only [mul_div_assoc,norm_mul,integral_const_mul]; gcongr; /-> ⊢ ∫ (a : Space), ‖g a / ‖a - x‖‖ ≤ C -/ exact (c x).2
lemma Dcp {f g} (a : BI f) (b : BI g) : HI (fun x => f x*pot g x) (Dc f g) :=
  HI.cf ⟨(a.d b).1.integral_prod_left,(integral_prod _ (a.d b).1).symm⟩ fun x => by simp only [pot,mul_div_assoc,integral_const_mul]
lemma Dcc (f g) : Dc f g=Dc g f := by
  refine (integral_prod_swap _).symm.trans ?_; ic p; /-> p : Space × Space  ⊢ f p.swap.1 * g p.swap.2 / ‖p.swap.2 - p.swap.1‖ = g p.1 * f p.2 / ‖p.2 - p.1‖ -/ simp [mul_comm,norm_sub_rev]
lemma Dcs {n} {c : ℕ → ℝ} {F : ℕ → Fn} {g} (a : BI g) (b : ∀ i<n, BI (F i)) : Dc g (fun x => ∑ i ∈ range n, c i*F i x)=∑ i ∈ range n, c i*Dc g (F i) :=
  ((HI.sum _ fun i h => (a.d (b i (mem_range.1 h))).mul (c i)).cf fun x => by simp only [mul_sum,Finset.sum_div]; sc i h; ring).2
lemma Dca {f g h} (a : BI f) (b : BI g) (c : BI h) : Dc f (fun x => g x+h x)=Dc f g+Dc f h := (((a.d b).add (a.d c)).cf fun x => by ring).2
lemma aen (p : Space) : ∀ᵐ x : Space, 0<‖x-p‖ := (Measure.ae_ne volume p).mono fun x h => norm_sub_pos_iff.2 h
lemma lapl {α : Type} [MeasureSpace α] [SFinite (volume : Measure α)] {F d : α → ℝ} (m : Measurable F) (n : Measurable d) (p : ∀ᵐ x, 0<d x) (I : Integrable fun x => F x/d x) : ∫ x, F x/d x=2/√π*∫ u in Ioi (0:ℝ), ∫ x, F x*exp (-u^2*d x^2) := by
  have e {d : ℝ} (h : 0<d) : ∫ u in Ioi (0:ℝ), exp (-u^2*d^2)=√π/d/2 := by
    have := integral_gaussian_Ioi (d^2)
    --> this : ∫ (x : ℝ) in Ioi 0, rexp (-d ^ 2 * x ^ 2) = √(π / d ^ 2) / 2
    rw [sqrt_div pi_pos.le,sqrt_sq h.le] at this; rw [← this]; ic u; /-> this : ∫ (x : ℝ) in Ioi 0, rexp (-d ^ 2 * x ^ 2) = √π / d / 2;  u : ℝ  ⊢ rexp (-u ^ 2 * d ^ 2) = rexp (-d ^ 2 * u ^ 2) -/ ring_nf
  rw [← integral_integral_swap,← integral_const_mul]
  --> ⊢ ∫ (x : α), F x / d x = ∫ (a : α), 2 / √π * ∫ (y : ℝ) in Ioi 0, F a * rexp (-y ^ 2 * d a ^ 2)
  · refine integral_congr_ae (p.mono fun x h => ?_); simp only [integral_const_mul,e h]; /-> x : α;  h : 0 < d x  ⊢ F x / d x = 2 / √π * (F x * (√π / d x / 2)) -/ field_simp
  --> ⊢ Integrable (Function.uncurry fun x u => F x * rexp (-u ^ 2 * d x ^ 2)) (volume.prod (volume.restrict (Ioi 0)))
  refine (integrable_prod_iff (Measurable.aestronglyMeasurable (by unfold Function.uncurry; fp))).2 ⟨p.mono fun x h => ?_,(I.norm.const_mul (√π/2)).congr (p.mono fun x h => ?_)⟩
  --> x : α;  h : 0 < d x
  --> ⊢ Integrable (fun y => Function.uncurry (fun x u => F x * rexp (-u ^ 2 * d x ^ 2)) (x, y)) (volume.restrict (Ioi 0))
  · exact (Integrable.of_integral_ne_zero (by rw [e h]; pos)).const_mul (f := fun u : ℝ => exp (-u^2*d x^2)) (F x)
  --> x : α;  h : 0 < d x
  --> ⊢ (fun x => √π / 2 * ‖F x / d x‖) x = (fun x => ∫ (y : ℝ) in Ioi 0, ‖Function.uncurry (fun x u => F x * rexp (-u ^ 2 * d x ^ 2)) (x, y)‖) x
  · simp only [Function.uncurry,norm_mul,norm_eq_abs,abs_exp,integral_const_mul,e h,abs_div,abs_of_pos h]; /-> ⊢ √π / 2 * (|F x| / d x) = |F x| * (√π / d x / 2) -/ ring
def cen (a b : ℝ) (A B : Space) : Space := (a+b)⁻¹ • (a • A+b • B)
lemma gam {a b : ℝ} (h : 0<a+b) (A B x) : ga a A x*ga b B x=ga (a*b/(a+b)) B A*ga (a+b) (cen a b A B) x := by
  simp only [ga,← exp_add,nsq,cen,PiLp.sub_apply,PiLp.smul_apply,PiLp.add_apply,smul_eq_mul]; congr 1; field_simp; ring
lemma gamI {a b : ℝ} (h : 0<a+b) (A B) : HI (fun x => ga a A x*ga b B x) (ga (a*b/(a+b)) B A*√(π/(a+b))^3) := ((gaI h _).mul _).cf (gam h A B)
lemma gab {p} (h : 0≤p) (P x) : ‖ga p P x‖ ≤ 1 := by simp [ga]; pos
lemma gaB {p} (h : 0<p) (P) : BI (ga p P) := ⟨(gaC _ _).measurable,(gaI h P).1,1,gab h.le P⟩
lemma Dcn {f} (h : BI f) : 0 ≤ Dc f f := by
  have m := h.m
  --> m : Measurable f
  rw [Dc,lapl (by fp) (by fp) ((Measure.ae_prod_iff_ae_ae (measurableSet_lt (by fp) (by fp))).2 (.of_forall aen)) (h.d h).1]
  --> ⊢ 0 ≤ 2 / √π * ∫ (u : ℝ) in Ioi 0, ∫ (x : Space × Space), f x.1 * f x.2 * rexp (-u ^ 2 * ‖x.2 - x.1‖ ^ 2)
  refine mul_nonneg (by pos) (setIntegral_nonneg measurableSet_Ioi fun u (u0 : 0<u) => ?_)
  --> u : ℝ;  u0 : 0 < u  ⊢ 0 ≤ ∫ (x : Space × Space), f x.1 * f x.2 * rexp (-u ^ 2 * ‖x.2 - x.1‖ ^ 2)
  obtain ⟨a,a0,e⟩ : ∃ a : ℝ, 0<a ∧ u^2=a*a/(a+a) := ⟨2*u^2,by pos,by field_simp; /-> ⊢ 1 + 1 = 2 -/ ring⟩
  have G := gamI (add_pos a0 a0)
  --> G : ∀ (A B : Space), HI (fun x => ga a A x * ga a B x) (ga (a * a / (a + a)) B A * √(π / (a + a)) ^ 3)
  have S := integral_integral_swap (μ := volume) (ν := volume) (f := fun (p : Space×Space) (z : Space) => f p.1*f p.2*(ga a p.2 z*ga a p.1 z)) (by
    --> ⊢ Integrable (Function.uncurry fun p z => f p.1 * f p.2 * (ga a p.2 z * ga a p.1 z)) (volume.prod volume)
    refine (integrable_prod_iff (Measurable.aestronglyMeasurable (by unfold Function.uncurry ga; fp))).2 ⟨.of_forall fun p => (G p.2 p.1).1.const_mul (f p.1*f p.2),?_⟩
    --> ⊢ Integrable (fun x => ∫ (y : Space), ‖Function.uncurry (fun p z => …) (x, y)‖) volume
    refine (((h.i.hi.prod h.i.hi).1.norm.mul_bdd (g := fun p => ga (a*a/(a+a)) p.1 p.2) (by unfold ga; fp) (.of_forall fun p => gab (by pos) _ _)).mul_const (√(π/(a+a))^3)).cf fun p => ?_
    --> p : Space × Space
    --> ⊢ ∫ (y : Space), ‖Function.uncurry … (p, y)‖ = ‖f p.1 * f p.2‖ * ga (a * a / (a + a)) p.1 p.2 * √(π / (a + a)) ^ 3
    exact (((G p.2 p.1).mul ‖f p.1*f p.2‖).cg (by simp [ga]) (by ring)).2)
  --> S : ∫ (x : Space × Space) (y : Space), f x.1 * f x.2 * (ga a x.2 y * ga a x.1 y) = ∫ (y : Space) (x : Space × Space), f x.1 * f x.2 * (ga a x.2 y * ga a x.1 y)
  simp only [integral_const_mul,(G _ _).2] at S
  --> S : ∫ (x : Space × Space), f x.1 * f x.2 * (ga (a * a / (a + a)) x.1 x.2 * √(π / (a + a)) ^ 3) = …
  refine nonneg_of_mul_nonneg_left (b := √(π/(a+a))^3) ?_ (by pos)
  --> ⊢ 0 ≤ (∫ (x : Space × Space), f x.1 * f x.2 * rexp (-u ^ 2 * ‖x.2 - x.1‖ ^ 2)) * √(π / (a + a)) ^ 3
  rw [← integral_mul_const]
  --> ⊢ 0 ≤ ∫ (a_1 : Space × Space), f a_1.1 * f a_1.2 * rexp (-u ^ 2 * ‖a_1.2 - a_1.1‖ ^ 2) * √(π / (a + a)) ^ 3
  refine le_of_le_of_eq (integral_nonneg fun z => ?_) (S.symm.trans (by ic p; rw [e,ga]; /-> p : Space × Space  ⊢ f p.1 * f p.2 * (rexp (-(a * a / (a + a)) * ‖p.2 - p.1‖ ^ 2) * √(π / (a + a)) ^ 3) = f p.1 * f p.2 * rexp (-(a * a / (a + a)) * ‖p.2 - p.1‖ ^ 2) * √(π / (a + a)) ^ 3 -/ ring))
  --> z : Space  ⊢ 0 z ≤ ∫ (x : Space × Space), f x.1 * f x.2 * (ga a x.2 z * ga a x.1 z)
  refine (mul_self_nonneg (∫ x, f x*ga a x z)).trans_eq ?_
  --> ⊢ (∫ (x : Space), f x * ga a x z) * ∫ (x : Space), f x * ga a x z = …
  rw [← integral_prod_mul]; ic p; /-> p : Space × Space  ⊢ f p.1 * ga a p.1 z * (f p.2 * ga a p.2 z) = f p.1 * f p.2 * (ga a p.2 z * ga a p.1 z) -/ ring
def FB (p s : ℝ) := 2/√π*√p*boys 0 (p*s)
lemma gpot {p} (h : 0<p) (P C) : pot (ga p P) C=√(π/p)^3*FB p (‖P-C‖^2) := by
  rw [pot,lapl (by fp) (by fp) (aen C) ((gaB h P).p C).1]
  --> ⊢ 2 / √π * ∫ (u : ℝ) in Ioi 0, ∫ (x : Space), ga p P x * rexp (-u ^ 2 * ‖x - C‖ ^ 2) = √(π / p) ^ 3 * FB p (‖P - C‖ ^ 2)
  have G (u : ℝ) : ∫ x, ga p P x*exp (-u^2*‖x-C‖^2)=_ := (gamI (b := u^2) (by pos) P C).2
  --> G : ∀ (u : ℝ), ∫ (x : Space), ga p P x * rexp (-u ^ 2 * ‖x - C‖ ^ 2) = ga (p * u ^ 2 / (p + u ^ 2)) C P * √(π / (p + u ^ 2)) ^ 3
  simp only [G]
  --> ⊢ 2 / √π * ∫ (u : ℝ) in Ioi 0, ga (p * u ^ 2 / (p + u ^ 2)) C P * √(π / (p + u ^ 2)) ^ 3 = √(π / p) ^ 3 * FB p (‖P - C‖ ^ 2)
  have d (u : ℝ) : HasDerivAt (fun u => u/√(p+u^2)) (p/√(p+u^2)^3) u := by
    refine ((hasDerivAt_id' u).fun_div (((hasDerivAt_pow 2 u).const_add p).sqrt (by pos)) (by pos)).congr_deriv ?_
    --> ⊢ (1 * √(p + u ^ 2) - u * (↑2 * u ^ (2 - 1) / (2 * √(p + u ^ 2)))) / √(p + u ^ 2) ^ 2 = p / √(p + u ^ 2) ^ 3
    have := sq_sqrt (show 0≤p+u^2 by pos)
    --> this : √(p + u ^ 2) ^ 2 = p + u ^ 2
    norm_num; field_simp; /-> ⊢ √(p + u ^ 2) ^ 2 - u ^ 2 = p -/ linarith
  have im : (fun u => u/√(p+u^2)) '' Ioi 0=Ioo 0 1 := by
    ext t; constructor
    --> t : ℝ  ⊢ t ∈ (fun u => u / √(p + u ^ 2)) '' Ioi 0 → t ∈ Ioo 0 1
    · rintro ⟨u,(k : 0<u),rfl⟩; /-> u : ℝ;  k : 0 < u  ⊢ (fun u => u / √(p + u ^ 2)) u ∈ Ioo 0 1 -/ exact ⟨by pos,(div_lt_one (by pos)).2 (lt_sqrt_of_sq_lt (by linarith))⟩
    --> t : ℝ  ⊢ t ∈ Ioo 0 1 → t ∈ (fun u => u / √(p + u ^ 2)) '' Ioi 0
    · rintro ⟨a,b⟩
      --> a : 0 < t;  b : t < 1
      have : 0<1-t^2 := by nlinarith
      refine ⟨t*√(p/(1-t^2)),by rw [Set.mem_Ioi]; pos,?_⟩
      --> ⊢ (fun u => u / √(p + u ^ 2)) (t * √(p / (1 - t ^ 2))) = t
      beta_reduce; rw [mul_pow,sq_sqrt (by pos),show p+t^2*(p/(1-t^2))=p/(1-t^2) by field_simp; ring]; /-> ⊢ t * √(p / (1 - t ^ 2)) / √(p / (1 - t ^ 2)) = t -/ field_simp
  rw [FB,boys,intervalIntegral.integral_of_le zero_le_one,integral_Ioc_eq_integral_Ioo,← im,integral_image_eq_integral_abs_deriv_smul measurableSet_Ioi (fun u _ => (d u).hasDerivWithinAt) (strictMono_of_hasDerivAt_pos d fun u => by pos).injective.injOn]
  --> ⊢ … = √(π / p) ^ 3 * (2 / √π * √p * ∫ (x : ℝ) in Ioi 0, |p / √(p + x ^ 2) ^ 3| • ((x / √(p + x ^ 2)) ^ (2 * 0) * rexp (-(p * ‖P - C‖ ^ 2) * (x / √(p + x ^ 2)) ^ 2)))
  simp only [← integral_const_mul]; ic u
  --> u : ℝ
  --> ⊢ 2 / √π * (ga (p * u ^ 2 / (p + u ^ 2)) C P * √(π / (p + u ^ 2)) ^ 3) = √(π / p) ^ 3 * (2 / √π * √p * |p / √(p + u ^ 2) ^ 3| • ((u / √(p + u ^ 2)) ^ (2 * 0) * rexp (-(p * ‖P - C‖ ^ 2) * (u / √(p + u ^ 2)) ^ 2)))
  rw [abs_of_pos (by pos),div_pow u _ 2,sq_sqrt (by pos),ga,show -(p*‖P-C‖^2)*(u^2/(p+u^2))= -(p*u^2/(p+u^2))*‖P-C‖^2 by ring]
  --> ⊢ 2 / √π * (rexp (-(p * u ^ 2 / (p + u ^ 2)) * ‖P - C‖ ^ 2) * √(π / (p + u ^ 2)) ^ 3) = √(π / p) ^ 3 * (2 / √π * √p * (p / √(p + u ^ 2) ^ 3) • ((u / √(p + u ^ 2)) ^ (2 * 0) * rexp (-(p * u ^ 2 / (p + u ^ 2)) * ‖P - C‖ ^ 2)))
  simp only [sqrt_div pi_pos.le,smul_eq_mul,mul_zero,pow_zero]; field_simp; /-> ⊢ √p ^ 2 = p -/ exact sq_sqrt h.le
lemma gDc {p q} (a : 0<p) (b : 0<q) (P Q) : Dc (ga p P) (ga q Q)=√(π/p)^3*√(π/q)^3*FB (p*q/(p+q)) (‖P-Q‖^2) := by
  have I := ((gaB a P).d (gaB b Q)).mp (e := fun z : Space×Space => (z.1,z.1+z.2)) (measurePreserving_prod_add volume volume)
  --> I : HI (fun x => ga p P (x.1, x.1 + x.2).1 * ga q Q (x.1, x.1 + x.2).2 / ‖(x.1, x.1 + x.2).2 - (x.1, x.1 + x.2).1‖) (Dc (ga p P) (ga q Q))
  rw [← I.2]; refine (integral_prod_symm _ I.1).trans ?_
  --> ⊢ ∫ (y : Space) (x : Space), ga p P ((x, y).1, (x, y).1 + (x, y).2).1 * ga q Q ((x, y).1, (x, y).1 + (x, y).2).2 / ‖((x, y).1, (x, y).1 + (x, y).2).2 - ((x, y).1, (x, y).1 + (x, y).2).1‖ = …
  have e (y : Space) : ∫ x, ga p P x*ga q Q (x+y)/‖x+y-x‖=√(π/(p+q))^3*(ga (p*q/(p+q)) (Q-P) y/‖y-0‖) :=
    (((gamI (add_pos a b) P (Q-y)).mul ‖y‖⁻¹).cg (fun x => by simp only [ga,sub_sub_eq_add_sub,add_sub_cancel_left]; ring) (by simp only [ga,sub_sub_eq_add_sub,sub_zero,add_comm y]; ring)).2
  simp only [e,integral_const_mul]
  --> ⊢ √(π / (p + q)) ^ 3 * ∫ (a : Space), ga (p * q / (p + q)) (Q - P) a / ‖a - 0‖ = …
  rw [← pot,gpot (by pos),sub_zero,norm_sub_rev,← mul_assoc,← mul_pow,← mul_pow,← sqrt_mul (by pos),← sqrt_mul (by pos)]; congr 3; /-> ⊢ π / (p + q) * (π / (p * q / (p + q))) = π / p * (π / q) -/ field_simp
lemma FFB {p} (h : 0<p) (s) : FF p s=FB p s := by
  unfold FF; split_ifs with k
  swap; /-> k : ¬1e-11 < s  ⊢ 2 / √π * √p * boys 0 (p * s) = FB p s -/ rfl
  --> k : 1e-11 < s  ⊢ erf √(p * s) / √s = FB p s
  have s0 : 0<s := by linarith
  have := intervalIntegral.smul_integral_comp_mul_left (a := 0) (b := 1) (fun t => exp (-t^2)) √(p*s)
  --> this : √(p * s) • ∫ (x : ℝ) in 0..1, rexp (-(√(p * s) * x) ^ 2) = ∫ (x : ℝ) in √(p * s) * 0..√(p * s) * 1, rexp (-x ^ 2)
  simp only [mul_zero,mul_one,mul_pow,sq_sqrt (mul_pos h s0).le] at this
  --> this : √(p * s) • ∫ (x : ℝ) in 0..1, rexp (-(p * s * x ^ 2)) = ∫ (x : ℝ) in 0..√(p * s), rexp (-x ^ 2)
  rw [Numerics.erf,← this]; simp [FB,boys,sqrt_mul h.le]; /-> ⊢ 2 / √π * (√p * √s * ∫ (x : ℝ) in 0..1, rexp (-(p * s * x ^ 2))) / √s = 2 / √π * √p * ∫ (t : ℝ) in 0..1, rexp (-(p * s * t ^ 2)) -/ field_simp
def ball (a : ℝ) (p x : Space) := if ‖x-p‖ ≤ a then 3/(4*π*a^3) else 0
lemma ballB' (a p) {g : Fn} (h : Continuous g) : BI fun x => ball a p x*g x := by
  have c : Continuous fun x => 3/(4*π*a^3)*g x := by fp
  have k := isCompact_closedBall p a
  --> k : IsCompact (Metric.closedBall p a)
  rw [show (fun x => ball a p x*g x)=(Metric.closedBall p a).indicator fun x => 3/(4*π*a^3)*g x by ext x; /-> x : Space  ⊢ ball a p x * g x = (Metric.closedBall p a).indicator (fun x => 3 / (4 * π * a ^ 3) * g x) x -/ simp [ball,Set.indicator,dist_eq_norm]]
  --> ⊢ BI ((Metric.closedBall p a).indicator fun x => 3 / (4 * π * a ^ 3) * g x)
  obtain ⟨C,H⟩ := k.exists_bound_of_continuousOn c.continuousOn
  --> C : ℝ;  H : ∀ x ∈ Metric.closedBall p a, ‖3 / (4 * π * a ^ 3) * g x‖ ≤ C
  refine ⟨c.measurable.indicator k.measurableSet,(c.continuousOn.integrableOn_compact k).integrable_indicator k.measurableSet,max C 0,fun x => ?_⟩
  --> x : Space  ⊢ ‖(Metric.closedBall p a).indicator (fun x => 3 / (4 * π * a ^ 3) * g x) x‖ ≤ max C 0
  rw [Set.indicator]; split_ifs with m
  --> m : x ∈ Metric.closedBall p a  ⊢ ‖3 / (4 * π * a ^ 3) * g x‖ ≤ max C 0
  exacts [le_max_of_le_left (H x m),by simp]
lemma ballB (a p) : BI (ball a p) := by simpa using ballB' a p (continuous_const (y := 1))
lemma cyl (F : ℝ → ℝ → ℝ) (I : Integrable fun x : Space => F (x 0^2+x 1^2) (x 2)) : ∫ x : Space, F (x 0^2+x 1^2) (x 2)=∫ z, (∫ r in Ioi (0:ℝ), r*F (r^2) z)*(2*π) := by
  have m := (PiLp.volume_preserving_toLp (Fin 3)).comp ((volume_preserving_piFinSuccAbove (fun _ : Fin 3 => ℝ) 2).symm.comp ((MeasurePreserving.id volume).prod (volume_preserving_finTwoArrow ℝ).symm))
  --> m : MeasurePreserving (WithLp.toLp 2 ∘ ⇑(MeasurableEquiv.piFinSuccAbove (fun x => ℝ) 2).symm ∘ Prod.map id ⇑MeasurableEquiv.finTwoArrow.symm) (volume.prod volume) volume
  have J := (I.hi.mp (β := ℝ×ℝ×ℝ) m).cf (g := fun p => F (p.2.1^2+p.2.2^2) p.1) fun _ => rfl
  --> J : HI (fun p => F (p.2.1 ^ 2 + p.2.2 ^ 2) p.1) (∫ (x : Space), F (x.ofLp 0 ^ 2 + x.ofLp 1 ^ 2) (x.ofLp 2))
  rw [← J.2]; refine (integral_prod _ J.1).trans ?_; ic z
  --> z : ℝ
  --> ⊢ ∫ (y : ℝ × ℝ), F ((z, y).2.1 ^ 2 + (z, y).2.2 ^ 2) (z, y).1 = (∫ (r : ℝ) in Ioi 0, r * F (r ^ 2) z) * (2 * π)
  rw [← integral_comp_polarCoord_symm]
  --> ⊢ ∫ (p : ℝ × ℝ) in polarCoord.target, p.1 • F ((z, ↑polarCoord.symm p).2.1 ^ 2 + (z, ↑polarCoord.symm p).2.2 ^ 2) (z, ↑polarCoord.symm p).1 = …
  have := setIntegral_prod_mul (μ := volume) (ν := volume) (fun r : ℝ => r*F (r^2) z) (fun _ : ℝ => (1:ℝ)) (Ioi 0) (Ioo (-π) π)
  --> this : ∫ (z_1 : ℝ × ℝ) in Ioi 0 ×ˢ Ioo (-π) π, z_1.1 * F (z_1.1 ^ 2) z * 1 ∂volume.prod volume = (∫ (x : ℝ) in Ioi 0, x * F (x ^ 2) z) * ∫ (y : ℝ) in Ioo (-π) π, 1
  simpa [mul_pow,← mul_add,two_mul,pi_pos.le,Measure.volume_eq_prod] using this
lemma cutI {R : ℝ} (h : 0≤R) {f g : ℝ → ℝ} (e : ∀ r>0, f r=if r≤R then g r else 0) : ∫ r in Ioi 0, f r=∫ r in 0..R, g r := by
  rw [intervalIntegral.integral_of_le h,← Set.Ioi_inter_Iic,← setIntegral_indicator measurableSet_Iic]
  --> ⊢ ∫ (r : ℝ) in Ioi 0, f r = ∫ (x : ℝ) in Ioi 0, (Set.Iic R).indicator g x ∂volume
  exact setIntegral_congr_fun measurableSet_Ioi fun r k => by simp [e r k,Set.indicator]
lemma newton {h G H K : ℝ → ℝ} (c : Continuous h) (d1 : ∀ u, HasDerivAt G (h u) u) (d2 : ∀ u, HasDerivAt H (G u) u) (d3 : ∀ u, HasDerivAt K (H u) u) {a d} (a0 : 0<a) (d0 : 0<d) {p q : Space} (e : ‖q-p‖=d) :
    ∫ x, ball a p x*h ‖x-q‖/‖x-q‖=3/(2*a^3)*(((d+a)*H (d+a)-K (d+a)-(|d-a| *H |d-a|-K |d-a|))/d-(H (d+a)-if a≤d then H (d-a) else 2*H 0-H (a-d))) := by
  have ct {f g : ℝ → ℝ} (h : ∀ u, HasDerivAt f (g u) u) : Continuous f := continuous_iff_continuousAt.2 fun r => (h r).continuousAt
  have cG := ct d1; have cH := ct d2; have cK := ct d3
  --> cG : Continuous G;  cH : Continuous H;  cK : Continuous K
  obtain ⟨R,hR⟩ : ∃ R : Space ≃ₗᵢ[ℝ] Space, R (zp d)=q-p := ⟨_,Submodule.reflection_sub (by rw [e,nzp d0.le])⟩
  let F (s z : ℝ) := 3/(4*π*a^3)*if s+z^2 ≤ a^2 then h √(s+(d-z)^2)/√(s+(d-z)^2) else 0
  have I := ((((ballB' a p (g := fun x => h ‖x-q‖) (by fp)).p q).mp (measurePreserving_add_right volume p)).mp R.measurePreserving).cf (g := fun x => F (x 0^2+x 1^2) (x 2)) fun x => by
    --> x : Space
    --> ⊢ F (x.ofLp 0 ^ 2 + x.ofLp 1 ^ 2) (x.ofLp 2) = ball a p (R x + p) * h ‖R x + p - q‖ / ‖R x + p - q‖
    rw [show R x+p-q=R (x-zp d) by rw [map_sub,hR]; /-> ⊢ R x + p - q = R x - (q - p) -/ abel]
    --> ⊢ F (x.ofLp 0 ^ 2 + x.ofLp 1 ^ 2) (x.ofLp 2) = ball a p (R x + p) * h ‖R (x - zp d)‖ / ‖R (x - zp d)‖
    simp only [F,ball,add_sub_cancel_right,R.norm_map,sub_sq_comm d,← nsz,← nsq,sqrt_sq (norm_nonneg _),sq_le_sq₀ (norm_nonneg _) a0.le]
    --> ⊢ (3 / (4 * π * a ^ 3) * if ‖x‖ ≤ a then h ‖x - zp d‖ / ‖x - zp d‖ else 0) = (if ‖x‖ ≤ a then 3 / (4 * π * a ^ 3) else 0) * h ‖x - zp d‖ / ‖x - zp d‖
    split_ifs <;> ring
  --> I : HI (fun x => F (x.ofLp 0 ^ 2 + x.ofLp 1 ^ 2) (x.ofLp 2)) (pot (fun x => ball a p x * h ‖x - q‖) q)
  refine I.2.symm.trans ((cyl F I.1).trans ?_)
  --> ⊢ ∫ (z : ℝ), (∫ (r : ℝ) in Ioi 0, r * F (r ^ 2) z) * (2 * π) = …
  have E : ∫ z, (∫ r in Ioi (0:ℝ), r*F (r^2) z)*(2*π)=3/(2*a^3)*∫ z in -a..a, (G √(a^2+d^2-2*d*z)-G |d-z|) := by
    rw [intervalIntegral.integral_of_le (by linarith),← integral_Icc_eq_integral_Ioc,← integral_indicator measurableSet_Icc,← integral_const_mul]
    --> ⊢ … = ∫ (a_1 : ℝ), 3 / (2 * a ^ 3) * (Icc (-a) a).indicator (fun t => G √(a ^ 2 + d ^ 2 - 2 * d * t) - G |d - t|) a_1 ∂volume
    refine integral_congr_ae ((Measure.ae_ne volume d).mono fun z n => ?_)
    --> z : ℝ;  n : z ≠ d  ⊢ (fun z => …) z = (fun a_1 => …) z
    have n := sub_ne_zero.2 n.symm
    --> n : d - z ≠ 0
    simp only [F,mul_left_comm _ (3/(4*π*a^3)),integral_const_mul]
    --> ⊢ (3 / (4 * π * a ^ 3) * ∫ (a_1 : ℝ) in Ioi 0, a_1 * if a_1 ^ 2 + z ^ 2 ≤ a ^ 2 then h √(a_1 ^ 2 + (d - z) ^ 2) / √(a_1 ^ 2 + (d - z) ^ 2) else 0) * (2 * π) = 3 / (2 * a ^ 3) * (Icc (-a) a).indicator … z
    by_cases m : z ∈ Icc (-a) a
    --> m : z ∈ Icc (-a) a
    · have k : 0≤a^2-z^2 := by nlinarith [m.1,m.2]
      rw [Set.indicator_of_mem m,cutI (sqrt_nonneg (a^2-z^2)) (g := fun r => r*(h √(r^2+(d-z)^2)/√(r^2+(d-z)^2))) fun r r0 => by simp [le_sqrt' r0,le_sub_iff_add_le],
        intervalIntegral.integral_eq_sub_of_hasDerivAt (f := fun r => G √(r^2+(d-z)^2)) (fun r _ => ((d1 _).comp r (((hasDerivAt_pow 2 r).add_const ((d-z)^2)).sqrt (by pos))).congr_deriv (by norm_num; ring)) (Continuous.intervalIntegrable (by fun_prop (disch := intro x; pos)) _ _),
        sq_sqrt k,show a^2-z^2+(d-z)^2=a^2+d^2-2*d*z by ring]
      --> ⊢ 3 / (4 * π * a ^ 3) * (G √(a ^ 2 + d ^ 2 - 2 * d * z) - G √(0 ^ 2 + (d - z) ^ 2)) * (2 * π) = 3 / (2 * a ^ 3) * (G √(a ^ 2 + d ^ 2 - 2 * d * z) - G |d - z|)
      simp [sqrt_sq_eq_abs]; field_simp; /-> ⊢ 2 ^ 2 * (G √(a ^ 2 + d ^ 2 - d * 2 * z) - G |d - z|) = 4 * (G √(a ^ 2 + d ^ 2 - d * 2 * z) - G |d - z|) -/ ring
    --> m : z ∉ Icc (-a) a
    · have (r : ℝ) : ¬ r^2+z^2≤a^2 := fun k => m (abs_le_of_sq_le_sq' (by nlinarith) a0.le)
      simp [this,Set.indicator_of_notMem m]
  rw [E,intervalIntegral.integral_sub (Continuous.intervalIntegrable (by fp) _ _) (Continuous.intervalIntegrable (by fp) _ _)]
  --> ⊢ 3 / (2 * a ^ 3) * ((∫ (x : ℝ) in -a..a, G √(a ^ 2 + d ^ 2 - 2 * d * x)) - ∫ (x : ℝ) in -a..a, G |d - x|) = …
  congr 2
  --> ⊢ ∫ (x : ℝ) in -a..a, G √(a ^ 2 + d ^ 2 - 2 * d * x) = …
  · rw [intervalIntegral.integral_eq_sub_of_hasDerivAt_of_le (f := fun z => (K √(a^2+d^2-2*d*z)-√(a^2+d^2-2*d*z)*H √(a^2+d^2-2*d*z))/d) (by linarith) (by fp) (fun z m => ?_) (Continuous.intervalIntegrable (by fp) _ _)]
    --> ⊢ (K √(a ^ 2 + d ^ 2 - 2 * d * a) - √(a ^ 2 + d ^ 2 - 2 * d * a) * H √(a ^ 2 + d ^ 2 - 2 * d * a)) / d - (K √(a ^ 2 + d ^ 2 - 2 * d * -a) - √(a ^ 2 + d ^ 2 - 2 * d * -a) * H √(a ^ 2 + d ^ 2 - 2 * d * -a)) / d = …
    · rw [show a^2+d^2-2*d*a=(d-a)^2 by ring,show a^2+d^2-2*d*-a=(d+a)^2 by ring,sqrt_sq_eq_abs,sqrt_sq (by pos)]; /-> ⊢ (K |d - a| - |d - a| * H |d - a|) / d - (K (d + a) - (d + a) * H (d + a)) / d = … -/ ring
    --> z : ℝ;  m : z ∈ Ioo (-a) a
    --> ⊢ HasDerivAt (fun z => (K √(a ^ 2 + d ^ 2 - 2 * d * z) - √(a ^ 2 + d ^ 2 - 2 * d * z) * H √(a ^ 2 + d ^ 2 - 2 * d * z)) / d) (G √(a ^ 2 + d ^ 2 - 2 * d * z)) z
    have k : 0<a^2+d^2-2*d*z := by nlinarith [m.2,sq_nonneg (a-d)]
    refine ((((d3 _).fun_sub ((hasDerivAt_id' _).fun_mul (d2 _))).div_const d).comp z ((((hasDerivAt_id' z).const_mul (2*d)).const_sub (a^2+d^2)).sqrt k.ne')).congr_deriv ?_
    --> ⊢ (H √(a ^ 2 + d ^ 2 - 2 * d * z) - (1 * H √(a ^ 2 + d ^ 2 - 2 * d * z) + √(a ^ 2 + d ^ 2 - 2 * d * z) * G √(a ^ 2 + d ^ 2 - 2 * d * z))) / d * (-(2 * d * 1) / (2 * √(a ^ 2 + d ^ 2 - 2 * d * z))) = G √(a ^ 2 + d ^ 2 - 2 * d * z)
    have := sqrt_pos.2 k
    --> this : 0 < √(a ^ 2 + d ^ 2 - 2 * d * z)
    generalize √(a^2+d^2-2*d*z)=s at *
    --> s : ℝ;  this : 0 < s  ⊢ (H s - (1 * H s + s * G s)) / d * (-(2 * d * 1) / (2 * s)) = G s
    field_simp; /-> ⊢ -(H s - (H s + s * G s)) = s * G s -/ ring
  --> ⊢ ∫ (x : ℝ) in -a..a, G |d - x| = H (d + a) - if a ≤ d then H (d - a) else 2 * H 0 - H (a - d)
  have J (x y) : IntervalIntegrable (fun u => G |u|) volume x y := Continuous.intervalIntegrable (by fp) _ _
  have P {x y : ℝ} (a : 0≤x) (b : 0≤y) : ∫ u in x..y, G |u|=H y-H x := intervalIntegral.integral_eq_sub_of_hasDerivAt (fun u m => by rw [abs_of_nonneg ((le_min a b).trans m.1)]; exact d2 u) (J _ _)
  rw [intervalIntegral.integral_comp_sub_left (fun u => G |u|),sub_neg_eq_add]
  --> ⊢ ∫ (x : ℝ) in d - a..d + a, G |x| = H (d + a) - if a ≤ d then H (d - a) else 2 * H 0 - H (a - d)
  split_ifs with k
  --> k : a ≤ d  ⊢ ∫ (x : ℝ) in d - a..d + a, G |x| = H (d + a) - H (d - a)
  · exact P (by linarith) (by pos)
  --> k : ¬a ≤ d  ⊢ ∫ (x : ℝ) in d - a..d + a, G |x| = H (d + a) - (2 * H 0 - H (a - d))
  have := intervalIntegral.integral_comp_neg (a := 0) (b := a-d) fun u => G |u|
  --> this : ∫ (x : ℝ) in 0..a - d, G |(-x)| = ∫ (x : ℝ) in -(a - d)..-0, G |x|
  simp only [abs_neg,neg_sub,neg_zero] at this
  --> this : ∫ (x : ℝ) in 0..a - d, G |x| = ∫ (x : ℝ) in d - a..0, G |x|
  rw [← intervalIntegral.integral_add_adjacent_intervals (J _ 0) (J _ _),← this,P le_rfl (by linarith),P le_rfl (by pos)]; /-> ⊢ H (a - d) - H 0 + (H (d + a) - H 0) = H (d + a) - (2 * H 0 - H (a - d)) -/ ring
def mp (n : ℕ) (b u : ℝ) := max (b-u) 0^n
lemma mpD (n : ℕ) (b u c : ℝ) : HasDerivAt (fun u => c*mp (n+2) b u) (-c*(n+2)*mp (n+1) b u) u :=
  (((ppos n _).comp u ((hasDerivAt_id' u).const_sub b)).const_mul c).congr_deriv (by unfold mp; /-> ⊢ c * ((↑n + 2) * max (b - u) 0 ^ (n + 1) * -1) = -c * (↑n + 2) * max (b - u) 0 ^ (n + 1) -/ ring)
def hb (b u : ℝ) := 1-3/(2*b^2)*mp 2 b u+1/(2*b^3)*mp 3 b u
lemma hb1 {b u} (b0 : 0<b) (u0 : 0≤u) : 0 ≤ hb b u ∧ hb b u ≤ 1 := by
  unfold hb mp
  --> ⊢ 0 ≤ 1 - 3 / (2 * b ^ 2) * max (b - u) 0 ^ 2 + 1 / (2 * b ^ 3) * max (b - u) 0 ^ 3 ∧ 1 - 3 / (2 * b ^ 2) * max (b - u) 0 ^ 2 + 1 / (2 * b ^ 3) * max (b - u) 0 ^ 3 ≤ 1
  rcases le_total b u with h|h
  --> h : b ≤ u
  · simp [h]
  --> h : u ≤ b
  obtain ⟨m,m0,rfl⟩ := exists_nonneg_add_of_le h
  --> m : ℝ;  m0 : 0 ≤ m;  b0 : 0 < u + m;  h : u ≤ u + m
  --> ⊢ 0 ≤ 1 - 3 / (2 * (u + m) ^ 2) * max (u + m - u) 0 ^ 2 + 1 / (2 * (u + m) ^ 3) * max (u + m - u) 0 ^ 3 ∧ 1 - 3 / (2 * (u + m) ^ 2) * max (u + m - u) 0 ^ 2 + 1 / (2 * (u + m) ^ 3) * max (u + m - u) 0 ^ 3 ≤ 1
  rw [add_sub_cancel_left,max_eq_left m0]
  --> ⊢ 0 ≤ 1 - 3 / (2 * (u + m) ^ 2) * m ^ 2 + 1 / (2 * (u + m) ^ 3) * m ^ 3 ∧ 1 - 3 / (2 * (u + m) ^ 2) * m ^ 2 + 1 / (2 * (u + m) ^ 3) * m ^ 3 ≤ 1
  constructor <;> field_simp <;> rw [← sub_nonneg] <;> ring_nf <;> pos
lemma potb {a} (a0 : 0<a) {p q : Space} (d0 : 0<‖q-p‖) : pot (ball a p) q=hb a ‖q-p‖/‖q-p‖ := by
  have := newton (h := fun _ => 1) (H := fun u => u^2/2) (K := fun u => u^3/6) continuous_const hasDerivAt_id' (fun u => ((hasDerivAt_pow 2 u).div_const 2).congr_deriv (by simp)) (fun u => ((hasDerivAt_pow 3 u).div_const 6).congr_deriv (by simp; ring)) a0 d0 rfl
  --> this : ∫ (x : Space), ball a p x * 1 / ‖x - q‖ = 3 / (2 * a ^ 3) * (((‖q - p‖ + a) * ((‖q - p‖ + a) ^ 2 / 2) - (‖q - p‖ + a) ^ 3 / 6 - (|‖q - p‖ - a| * (|‖q - p‖ - a| ^ 2 / 2) - |‖q - p‖ - a| ^ 3 / 6)) / ‖q - p‖ - ((‖q - p‖ + a) ^ 2 / 2 - if a ≤ ‖q - p‖ then (‖q - p‖ - a) ^ 2 / 2 else 2 * (0 ^ 2 / 2) - (a - ‖q - p‖) ^ 2 / 2))
  simp only [mul_one] at this
  --> this : ∫ (x : Space), ball a p x / ‖x - q‖ = …
  rw [pot,this,hb,mp,mp]; generalize ‖q-p‖=d at *
  --> d : ℝ;  d0 : 0 < d
  --> this : ∫ (x : Space), ball a p x / ‖x - q‖ = 3 / (2 * a ^ 3) * (((d + a) * ((d + a) ^ 2 / 2) - (d + a) ^ 3 / 6 - (|d - a| * (|d - a| ^ 2 / 2) - |d - a| ^ 3 / 6)) / d - ((d + a) ^ 2 / 2 - if a ≤ d then (d - a) ^ 2 / 2 else 2 * (0 ^ 2 / 2) - (a - d) ^ 2 / 2))
  --> ⊢ 3 / (2 * a ^ 3) * (((d + a) * ((d + a) ^ 2 / 2) - (d + a) ^ 3 / 6 - (|d - a| * (|d - a| ^ 2 / 2) - |d - a| ^ 3 / 6)) / d - ((d + a) ^ 2 / 2 - if a ≤ d then (d - a) ^ 2 / 2 else 2 * (0 ^ 2 / 2) - (a - d) ^ 2 / 2)) = (1 - 3 / (2 * a ^ 2) * max (a - d) 0 ^ 2 + 1 / (2 * a ^ 3) * max (a - d) 0 ^ 3) / d
  split_ifs <;> mx <;> field_simp <;> ring
lemma Dbi (a) {b} (b0 : 0<b) (p q) : HI (fun x => ball a p x*hb b ‖x-q‖/‖x-q‖) (Dc (ball a p) (ball b q)) := by
  have I := Dcp (ballB a p) (ballB b q)
  --> I : HI (fun x => ball a p x * pot (ball b q) x) (Dc (ball a p) (ball b q))
  have e : (fun x => ball a p x*pot (ball b q) x) =ᵐ[volume] fun x => ball a p x*hb b ‖x-q‖/‖x-q‖ := (aen q).mono fun x h => by simp only [potb b0 h,mul_div_assoc]
  exact ⟨I.1.congr e,(integral_congr_ae e).symm.trans I.2⟩
lemma Dbb {a b} (a0 : 0<a) (b0 : 0<b) {p q : Space} (d0 : 0<‖p-q‖) : Dc (ball a p) (ball b q)=HH a b ‖p-q‖/‖p-q‖ := by
  have D (k n : ℕ) (x y z u : ℝ) := (((hasDerivAt_pow k u).const_mul x).fun_add (mpD n b u y)).fun_add (mpD (n+1) b u z)
  --> D : ∀ (k n : ℕ) (x y z u : ℝ), HasDerivAt (fun i => x * i ^ k + y * mp (n + 2) b i + z * mp (n + 1 + 2) b i) (x * (↑k * u ^ (k - 1)) + -y * (↑n + 2) * mp (n + 1) b u + -z * (↑(n + 1) + 2) * mp (n + 1 + 1) b u) u
  rw [← (Dbi a b0 p q).2,newton (h := hb b) (by unfold hb mp; fp) (fun u => (D 1 1 1 (1/(2*b^2)) (-1/(8*b^3)) u).congr_deriv (by norm_num [hb]; ring)) (fun u => (D 2 2 (1/2) (-1/(8*b^2)) (1/(40*b^3)) u).congr_deriv (by norm_num; ring)) (fun u => (D 3 3 (1/6) (1/(40*b^2)) (-1/(240*b^3)) u).congr_deriv (by norm_num; ring)) a0 d0 (norm_sub_rev q p)]
  clear D; generalize ‖p-q‖=d at *
  --> d : ℝ;  d0 : 0 < d  ⊢ (long)
  simp only [HH,PP,mp]
  split_ifs <;> (first | rw [abs_of_nonneg (by linarith)] | rw [abs_of_nonpos (by linarith)]) <;> rcases le_total (d+a) b with h|h <;> rcases le_total (d+b) a with h|h <;> rcases le_total (a+b) d with h|h <;>
    first | (exfalso; linarith) | (mx; field_simp; ring)
lemma HH1 {a b d} (a0 : 0<a) (b0 : 0<b) (d0 : 0<d) : 0 ≤ HH a b d ∧ HH a b d ≤ 1 := by
  have e : ‖zp d-0‖=d := by simp [nzp d0.le]
  have e' := (norm_sub_rev _ _).trans e
  --> e' : ‖0 - zp d‖ = d
  have I := Dbi a b0 (zp d) 0
  --> I : HI (fun x => ball a (zp d) x * hb b ‖x - 0‖ / ‖x - 0‖) (Dc (ball a (zp d)) (ball b 0))
  have n (x) : 0 ≤ ball a (zp d) x := by unfold ball; /-> ⊢ 0 ≤ if ‖x - zp d‖ ≤ a then 3 / (4 * π * a ^ 3) else 0 -/ pos
  rw [Dbb a0 b0 (by rwa [e]),e] at I
  --> I : HI (fun x => ball a (zp d) x * hb b ‖x - 0‖ / ‖x - 0‖) (HH a b d / d)
  have p := I.nn fun x => div_nonneg (mul_nonneg (n x) (hb1 b0 (norm_nonneg _)).1) (by pos)
  --> p : 0 ≤ HH a b d / d
  have q := I.le ((ballB a (zp d)).p 0) fun x => by gcongr; /-> x : Space  ⊢ ball a (zp d) x * hb b ‖x - 0‖ ≤ ball a (zp d) x -/ exact mul_le_of_le_one_right (n x) (hb1 b0 (norm_nonneg _)).2
  --> q : HH a b d / d ≤ pot (ball a (zp d)) 0
  rw [potb a0 (by rwa [e']),e',div_le_div_iff_of_pos_right d0] at q
  --> q : HH a b d ≤ hb a d
  exact ⟨by simpa [le_div_iff₀ d0] using p,q.trans (hb1 a0 d0.le).2⟩
lemma HHf {a b d} (a0 : 0<a) (b0 : 0<b) (h : a+b≤d) : HH a b d=1 := by
  unfold HH PP; mx; /-> ⊢ 1 - 0 ^ 4 * (d ^ 2 + 4 * d * (a + b) - 5 * a ^ 2 + 20 * a * b - 5 * b ^ 2) / (160 * a ^ 3 * b ^ 3) - 0 ^ 4 * (d ^ 2 + 4 * d * (-a + b) - 5 * (-a) ^ 2 + 20 * -a * b - 5 * b ^ 2) / (160 * (-a) ^ 3 * b ^ 3) - 0 ^ 4 * (d ^ 2 + 4 * d * (a + -b) - 5 * a ^ 2 + 20 * a * -b - 5 * (-b) ^ 2) / (160 * a ^ 3 * (-b) ^ 3) = 1 -/ simp
lemma Db0 {a b} (a0 : 0<a) (b0 : 0<b) (p) : Dc (ball a p) (ball b p)=J0 a b := by
  wlog h : a≤b
  --> this : ∀ {a b : ℝ}, 0 < a → 0 < b → ∀ (p : Space), a ≤ b → Dc (ball a p) (ball b p) = J0 a b
  --> h : ¬a ≤ b
  · rw [Dcc,this b0 a0 p (by linarith),J0,J0,max_comm,min_comm]
  --> h : a ≤ b
  have I := (Dbi a b0 p p).mp (measurePreserving_add_right volume p)
  --> I : HI (fun x => ball a p (x + p) * hb b ‖x + p - p‖ / ‖x + p - p‖) (Dc (ball a p) (ball b p))
  rw [← I.2,(polar I.1).2,cutI a0.le (g := fun r => 9/(2*a^3*b)*r^2-3/(2*a^3*b^3)*r^4),intervalIntegral.integral_sub (Continuous.intervalIntegrable (by fp) _ _) (Continuous.intervalIntegrable (by fp) _ _)]
  --> ⊢ (∫ (x : ℝ) in 0..a, 9 / (2 * a ^ 3 * b) * x ^ 2) - ∫ (x : ℝ) in 0..a, 3 / (2 * a ^ 3 * b ^ 3) * x ^ 4 = J0 a b
  · simp [J0,h]; field_simp; /-> ⊢ (9 * b ^ 2 * (4 + 1) - a ^ 2 * (2 + 1) * 3) * 10 = 2 * (2 + 1) * (4 + 1) * (b ^ 2 * 15 - a ^ 2 * 3) -/ ring
  --> ⊢ ∀ r > 0, r ^ 2 * ∫ (w : ↑Sp), ball a p (r • ↑w + p) * hb b ‖r • ↑w + p - p‖ / ‖r • ↑w + p - p‖ = if r ≤ a then 9 / (2 * a ^ 3 * b) * r ^ 2 - 3 / (2 * a ^ 3 * b ^ 3) * r ^ 4 else 0
  intro r r0
  --> r : ℝ;  r0 : r > 0
  simp only [ball,add_sub_cancel_right,spn _ r0.le,integral_const,spv,smul_eq_mul]
  --> ⊢ r ^ 2 * (4 * π * ((if r ≤ a then 3 / (4 * π * a ^ 3) else 0) * hb b r / r)) = …
  split_ifs
  --> h✝ : r ≤ a  ⊢ r ^ 2 * (4 * π * (3 / (4 * π * a ^ 3) * hb b r / r)) = …
  · rw [hb,mp,mp,max_eq_left (by linarith)]; field_simp; /-> ⊢ 3 * (b * (2 * b ^ 2 - 3 * (b - r) ^ 2) + (b - r) ^ 3) = r * (b ^ 2 * 9 - r ^ 2 * 3) -/ ring
  --> h✝ : ¬r ≤ a  ⊢ r ^ 2 * (4 * π * (0 * hb b r / r)) = 0
  · simp
lemma HHc {a b} (a0 : 0<a) (b0 : 0<b) : ConcaveOn ℝ (Ioi 0) (HH a b) := by
  let P (a b d : ℝ) := (-120*a*b*mp 3 (a+b) d+30*(a+b)*mp 4 (a+b) d+-6*mp 5 (a+b) d)/(160*a^3*b^3)
  let Q (a b d : ℝ) := 30*mp 2 (a+b) d*(12*a*b-4*(a+b)*mp 1 (a+b) d+mp 2 (a+b) d)/(160*a^3*b^3)
  have p (a b d) : HasDerivAt (PP a b) (P a b d) d := by
    refine (((((mpD 2 (a+b) d (30*a*b)).fun_add (mpD 3 (a+b) d (-6*(a+b)))).fun_add (mpD 4 (a+b) d 1)).div_const (160*a^3*b^3)).congr_deriv (by simp only [P]; norm_num; ring)).congr_of_eventuallyEq (.of_forall fun x => ?_)
    --> x : ℝ
    --> ⊢ PP a b x = (fun x => (30 * a * b * mp (2 + 2) (a + b) x + -6 * (a + b) * mp (3 + 2) (a + b) x + 1 * mp (4 + 2) (a + b) x) / (160 * a ^ 3 * b ^ 3)) x
    simp only [PP,mp]; /-> ⊢ max (a + b - x) 0 ^ 4 * (x ^ 2 + 4 * x * (a + b) - 5 * a ^ 2 + 20 * a * b - 5 * b ^ 2) / (160 * a ^ 3 * b ^ 3) = (30 * a * b * max (a + b - x) 0 ^ (2 + 2) + -6 * (a + b) * max (a + b - x) 0 ^ (3 + 2) + 1 * max (a + b - x) 0 ^ (4 + 2)) / (160 * a ^ 3 * b ^ 3) -/ rcases max_choice (a+b-x) 0 with h|h <;> rw [h] <;> ring
  have q (a b d) : HasDerivAt (P a b) (Q a b d) d := ((((mpD 1 _ d _).fun_add (mpD 2 _ d _)).fun_add (mpD 3 _ d _)).div_const _).congr_deriv (by simp only [Q,mp]; norm_num; /-> a0 : 0 < a✝;  b0 : 0 < b✝;  d : ℝ  ⊢ (120 * a * b * 3 * max (a + b - d) 0 ^ 2 + -(30 * (a + b) * 4 * max (a + b - d) 0 ^ 3) + 30 * max (a + b - d) 0 ^ 4) / (160 * a ^ 3 * b ^ 3) = 30 * max (a + b - d) 0 ^ 2 * (12 * a * b - 4 * (a + b) * max (a + b - d) 0 + max (a + b - d) 0 ^ 2) / (160 * a ^ 3 * b ^ 3) -/ ring)
  refine concaveOn_of_hasDerivWithinAt2_nonpos (convex_Ioi 0) (by unfold HH PP; fp) (fun d _ => ((((p a b d).const_sub 1).fun_sub (p (-a) b d)).fun_sub (p a (-b) d)).hasDerivWithinAt) (fun d _ => (((q a b d).fun_neg.fun_sub (q (-a) b d)).fun_sub (q a (-b) d)).hasDerivWithinAt) fun d h => ?_
  --> d : ℝ;  h : d ∈ interior (Ioi 0)  ⊢ -Q a b d - Q (-a) b d - Q a (-b) d ≤ 0
  have d0 : 0<d := by simpa using h
  simp only [Q,mp]
  --> ⊢ -(30 * max (a + b - d) 0 ^ 2 * (12 * a * b - 4 * (a + b) * max (a + b - d) 0 ^ 1 + max (a + b - d) 0 ^ 2) / (160 * a ^ 3 * b ^ 3)) - 30 * max (-a + b - d) 0 ^ 2 * (12 * -a * b - 4 * (-a + b) * max (-a + b - d) 0 ^ 1 + max (-a + b - d) 0 ^ 2) / (160 * (-a) ^ 3 * b ^ 3) - 30 * max (a + -b - d) 0 ^ 2 * (12 * a * -b - 4 * (a + -b) * max (a + -b - d) 0 ^ 1 + max (a + -b - d) 0 ^ 2) / (160 * a ^ 3 * (-b) ^ 3) ≤ 0
  rcases le_total (a+b) d with h|h
  --> h : a + b ≤ d
  · mx; /-> ⊢ -(30 * 0 ^ 2 * (12 * a * b - 4 * (a + b) * 0 ^ 1 + 0 ^ 2) / (160 * a ^ 3 * b ^ 3)) - 30 * 0 ^ 2 * (12 * -a * b - 4 * (-a + b) * 0 ^ 1 + 0 ^ 2) / (160 * (-a) ^ 3 * b ^ 3) - 30 * 0 ^ 2 * (12 * a * -b - 4 * (a + -b) * 0 ^ 1 + 0 ^ 2) / (160 * a ^ 3 * (-b) ^ 3) ≤ 0 -/ simp
  --> h : d ≤ a + b
  rcases le_total (d+a) b with i|i
  --> i : d + a ≤ b
  · mx
    --> ⊢ -(30 * (a + b - d) ^ 2 * (12 * a * b - 4 * (a + b) * (a + b - d) ^ 1 + (a + b - d) ^ 2) / (160 * a ^ 3 * b ^ 3)) - 30 * (-a + b - d) ^ 2 * (12 * -a * b - 4 * (-a + b) * (-a + b - d) ^ 1 + (-a + b - d) ^ 2) / (160 * (-a) ^ 3 * b ^ 3) - 30 * 0 ^ 2 * (12 * a * -b - 4 * (a + -b) * 0 ^ 1 + 0 ^ 2) / (160 * a ^ 3 * (-b) ^ 3) ≤ 0
    exact le_of_eq_of_le (by field_simp; ring) (neg_nonpos.2 (show 0≤3*d/b^3 by pos))
  --> i : b ≤ d + a
  rcases le_total (d+b) a with j|j <;> mx
  --> j : d + b ≤ a
  --> ⊢ -(30 * (a + b - d) ^ 2 * (12 * a * b - 4 * (a + b) * (a + b - d) ^ 1 + (a + b - d) ^ 2) / (160 * a ^ 3 * b ^ 3)) - 30 * 0 ^ 2 * (12 * -a * b - 4 * (-a + b) * 0 ^ 1 + 0 ^ 2) / (160 * (-a) ^ 3 * b ^ 3) - 30 * (a + -b - d) ^ 2 * (12 * a * -b - 4 * (a + -b) * (a + -b - d) ^ 1 + (a + -b - d) ^ 2) / (160 * a ^ 3 * (-b) ^ 3) ≤ 0
  · exact le_of_eq_of_le (by field_simp; ring) (neg_nonpos.2 (show 0≤3*d/a^3 by pos))
  --> j : a ≤ d + b
  --> ⊢ -(30 * (a + b - d) ^ 2 * (12 * a * b - 4 * (a + b) * (a + b - d) ^ 1 + (a + b - d) ^ 2) / (160 * a ^ 3 * b ^ 3)) - 30 * 0 ^ 2 * (12 * -a * b - 4 * (-a + b) * 0 ^ 1 + 0 ^ 2) / (160 * (-a) ^ 3 * b ^ 3) - 30 * 0 ^ 2 * (12 * a * -b - 4 * (a + -b) * 0 ^ 1 + 0 ^ 2) / (160 * a ^ 3 * (-b) ^ 3) ≤ 0
  have : 0≤d^2+2*d*(a+b)-3*(a-b)^2 := by nlinarith [mul_nonneg (sub_nonneg.2 i) (sub_nonneg.2 j)]
  exact le_of_eq_of_le (by ring) (neg_nonpos.2 (show 0≤30*(a+b-d)^2*(d^2+2*d*(a+b)-3*(a-b)^2)/(160*a^3*b^3) by pos))
lemma symF {n} (f : Fin n → Fin n → ℝ) (h : ∀ i j, f i j=f j i) : ∑ i, ∑ j, f i j=∑ i, f i i+2*∑ i, ∑ j ∈ Finset.Iio i, f i j := …  -- left out, as it's proved elsewhere
lemma onsager {n g} (h : BI g) (x : Fin n → Space) (R : Fin n → ℝ) (p : ∀ i, 0<R i) (d : ∀ i j, i≠j → 0<‖x i-x j‖) : ∑ i, (Dc (ball (R i) (x i)) g-0.6/R i)-Dc g g/2 ≤ ∑ i, ∑ j ∈ Finset.Iio i, 1/‖x i-x j‖ := by
  have B (i) := ballB (R i) (x i)
  --> B : ∀ (i : Fin n), BI (ball (R i) (x i))
  have P := Dcn ((BI.sum Finset.univ fun i _ => B i).add (h.cm (-1)))
  --> P : 0 ≤ Dc (fun x_1 => ∑ i, ball (R i) (x i) x_1 + -1 * g x_1) fun x_1 => ∑ i, ball (R i) (x i) x_1 + -1 * g x_1
  rw [Dc,(((((HI.all fun i => HI.all fun j => (B i).d (B j)).sub (HI.all fun i => (B i).d h)).sub (HI.all fun i => h.d (B i))).add (h.d h)).cf fun y => by simp only [← Finset.sum_div,← mul_sum,← sum_mul]; ring).2,symF _ fun _ _ => Dcc _ _] at P
  --> P : 0 ≤ ∑ i, Dc (ball (R i) (x i)) (ball (R i) (x i)) + 2 * ∑ i, ∑ j < i, Dc (ball (R i) (x i)) (ball (R j) (x j)) - ∑ i, Dc (ball (R i) (x i)) g - ∑ i, Dc g (ball (R i) (x i)) + Dc g g
  have e (i) : Dc (ball (R i) (x i)) (ball (R i) (x i))=2*(0.6/R i) := by have := p i; rw [Db0 this this]; simp [J0]; field_simp; /-> this : 0 < R i  ⊢ 15 - 3 = 10 * 2 * 0.6 -/ ring
  simp only [e,Dcc g,← mul_sum] at P
  --> P : 0 ≤ 2 * ∑ i, 0.6 / R i + … - ∑ i, Dc (ball (R i) (x i)) g - ∑ i, Dc (ball (R i) (x i)) g + Dc g g
  have : ∑ i, ∑ j ∈ Finset.Iio i, Dc (ball (R i) (x i)) (ball (R j) (x j)) ≤ ∑ i, ∑ j ∈ Finset.Iio i, 1/‖x i-x j‖ := sum_le_sum fun i _ => sum_le_sum fun j k => by
    --> i : Fin n;  x✝ : i ∈ Finset.univ;  j : Fin n;  k : j ∈ Finset.Iio i
    --> ⊢ Dc (ball (R i) (x i)) (ball (R j) (x j)) ≤ 1 / ‖x i - x j‖
    have := d i j (Finset.mem_Iio.1 k).ne'
    --> this : 0 < ‖x i - x j‖
    rw [Dbb (p i) (p j) this]; gcongr; /-> ⊢ HH (R i) (R j) ‖x i - x j‖ ≤ 1 -/ exact (HH1 (p i) (p j) this).2
  rw [sum_sub_distrib]; /-> ⊢ ∑ x_1, Dc (ball (R x_1) (x x_1)) g - ∑ x, 0.6 / R x - Dc g g / 2 ≤ ∑ i, ∑ j < i, 1 / ‖x i - x j‖ -/ linarith
end MD
section ME
def Ap (e s k : ℕ) (r : ℝ) := (∑ b ∈ range 34, qq e s b*HH (RR k) (RB b) r-ZZ e s)/r
def Vf (e f : ℕ) (a b : ℝ) := ⨆ k : Fin 68, (Ap e 0 k a+Ap f 1 k b-0.6/RR k)
def Vx (e f : ℕ) (t : ℝ) (x : Space) := Vf e f ‖x‖ ‖x-zp t‖
lemma expc {a x y l m s : ℝ} (a0 : 0≤a) (l0 : 0 ≤ l) (m0 : 0 ≤ m) (h : l+m=1) (e : s=l*x+m*y) (k : s≤y) :
    exp (-a*s) ≤ l*exp (-a*x)+m*exp (-a*y) ∧ 0 ≤ l*tang a x y x+m*tang a x y y ∧ l*tang a x y x+m*tang a x y y ≤ exp (-a*s) := by
  refine ⟨le_of_eq_of_le (by simp [e]; ring) (convexOn_exp.2 (x := -a*x) trivial (y := -a*y) trivial l0 m0 h),?_⟩
  --> ⊢ 0 ≤ l * tang a x y x + m * tang a x y y ∧ l * tang a x y x + m * tang a x y y ≤ rexp (-a * s)
  rw [show l*tang a x y x+m*tang a x y y=tang a x y s by rw [e,eq_sub_of_add_eq h]; unfold tang; split_ifs <;> ring,tang]
  --> ⊢ (0 ≤ if a * (y - x) < 2 then rexp (-a * ((x + y) / 2)) * (1 - a * (s - (x + y) / 2)) else 0) ∧ (if a * (y - x) < 2 then rexp (-a * ((x + y) / 2)) * (1 - a * (s - (x + y) / 2)) else 0) ≤ rexp (-a * s)
  split_ifs
  --> h✝ : a * (y - x) < 2  ⊢ 0 ≤ … ∧ … ≤ rexp (-a * s)
  · refine ⟨mul_nonneg (by pos) (by nlinarith only [‹a*(y-x)<2›,a0,k]),?_⟩
    --> ⊢ rexp (-a * ((x + y) / 2)) * (1 - a * (s - (x + y) / 2)) ≤ rexp (-a * s)
    rw [show -a*s= -a*((x+y)/2)+ -(a*(s-(x+y)/2)) by ring,exp_add]; gcongr; /-> ⊢ 1 - a * (s - (x + y) / 2) ≤ rexp (-(a * (s - (x + y) / 2))) -/ exact one_sub_le_exp_neg _
  --> h✝ : ¬a * (y - x) < 2  ⊢ 0 ≤ 0 ∧ 0 ≤ rexp (-a * s)
  · exact ⟨le_rfl,by pos⟩
def OB (V : Fn) (μ T : ℝ) := ∃ (ι : Type) (_ : Fintype ι) (f : ι → Fn), (∀ i, Continuous (f i) ∧ L2 (f i)) ∧ ∑ i, ip (f i) (f i) ≤ T ∧
  ∀ u, Sm u → HasCompactSupport u → ∃ v, HI (fun x => kin u x/2+(V x+μ)*u x^2) v ∧ 0 ≤ v+∑ i, ip (f i) u^2
lemma OB.ims {V W U : Fn} {μ S T} (a : OB V μ S) (b : OB W μ T) {p q : Fn} (ps : Sm p) (qs : Sm q) (pq : ∀ x, p x^2+q x^2=1) {δ} (k : ∀ x, kin p x+kin q x ≤ 2*δ) (H : ∀ x, U x=p x^2*V x+q x^2*W x) : OB U (μ+δ) (S+T) := by
  obtain ⟨I,_,f,f1,f2,f3⟩ := a
  --> I : Type;  w✝ : Fintype I;  f : I → Space → ℝ;  f1 : ∀ (i : I), Continuous (f i) ∧ L2 (f i)
  --> f2 : ∑ i, ip (f i) (f i) ≤ S
  --> f3 : ∀ (u : Space → ℝ), ContDiff ℝ (↑⊤) u → HasCompactSupport u → ∃ v, HI (fun x => kin u x / 2 + (V x + μ) * u x ^ 2) v ∧ 0 ≤ v + ∑ i, ip (f i) u ^ 2
  obtain ⟨J,_,g,g1,g2,g3⟩ := b
  --> J : Type;  w✝ : Fintype J;  g : J → Space → ℝ;  g1 : ∀ (i : J), Continuous (g i) ∧ L2 (g i)
  --> g2 : ∑ i, ip (g i) (g i) ≤ T
  --> g3 : ∀ (u : Space → ℝ), ContDiff ℝ (↑⊤) u → HasCompactSupport u → ∃ v, HI (fun x => kin u x / 2 + (W x + μ) * u x ^ 2) v ∧ 0 ≤ v + ∑ i, ip (g i) u ^ 2
  have L {p f : Fn} (s : Sm p) (b : ∀ x, p x^2≤1) (h : Continuous f ∧ L2 f) : (Continuous (fun x => p x*f x) ∧ L2 fun x => p x*f x) ∧ ip (fun x => p x*f x) (fun x => p x*f x) ≤ ip f f := by
    have c := s.continuous.mul h.1
    --> c : Continuous (p * f)
    have l : L2 fun x => p x*f x := h.2.of_le c.aestronglyMeasurable (.of_forall fun x => sq_le_sq.1 (by nlinarith [b x,sq_nonneg (f x)]))
    exact ⟨⟨c,l⟩,(hip l l).le (hip h.2 h.2) fun x => by nlinarith [b x,sq_nonneg (f x)]⟩
  have P (i) := L ps (fun x => by nlinarith only [pq x,sq_nonneg (q x)]) (f1 i)
  --> P : ∀ (i : I), ((Continuous fun x => p x * f i x) ∧ L2 fun x => p x * f i x) ∧ (ip (fun x => p x * f i x) fun x => p x * f i x) ≤ ip (f i) (f i)
  have Q (i) := L qs (fun x => by nlinarith only [pq x,sq_nonneg (p x)]) (g1 i)
  --> Q : ∀ (i : J), ((Continuous fun x => q x * g i x) ∧ L2 fun x => q x * g i x) ∧ (ip (fun x => q x * g i x) fun x => q x * g i x) ≤ ip (g i) (g i)
  refine ⟨I ⊕ J,inferInstance,Sum.elim (fun i x => p x*f i x) fun i x => q x*g i x,Sum.forall.2 ⟨fun i => (P i).1,fun i => (Q i).1⟩,?_,fun u s c => ?_⟩
  --> ⊢ ∑ i, ip (Sum.elim (fun i x => p x * f i x) (fun i x => q x * g i x) i) (Sum.elim (fun i x => p x * f i x) (fun i x => q x * g i x) i) ≤ S + T
  · rw [Fintype.sum_sum_type]; /-> ⊢ ∑ a₁, ip (Sum.elim (fun i x => p x * f i x) (fun i x => q x * g i x) (Sum.inl a₁)) (Sum.elim (fun i x => p x * f i x) (fun i x => q x * g i x) (Sum.inl a₁)) + ∑ a₂, ip (Sum.elim (fun i x => p x * f i x) (fun i x => q x * g i x) (Sum.inr a₂)) (Sum.elim (fun i x => p x * f i x) (fun i x => q x * g i x) (Sum.inr a₂)) ≤ S + T -/ exact add_le_add ((sum_le_sum fun i _ => (P i).2).trans f2) ((sum_le_sum fun i _ => (Q i).2).trans g2)
  --> u : Space → ℝ;  s : ContDiff ℝ (↑⊤) u;  c : HasCompactSupport u
  --> ⊢ ∃ v, HI (fun x => kin u x / 2 + (U x + (μ + δ)) * u x ^ 2) v ∧ 0 ≤ v + ∑ i, ip (Sum.elim (fun i x => p x * f i x) (fun i x => q x * g i x) i) u ^ 2
  obtain ⟨v,v1,v2⟩ := f3 (fun x => p x*u x) (ps.mul s) c.mul_left
  --> v : ℝ;  v1 : HI (fun x => kin (fun x => p x * u x) x / 2 + (V x + μ) * (p x * u x) ^ 2) v
  --> v2 : 0 ≤ v + ∑ i, (ip (f i) fun x => p x * u x) ^ 2
  obtain ⟨w,w1,w2⟩ := g3 (fun x => q x*u x) (qs.mul s) c.mul_left
  --> w : ℝ;  w1 : HI (fun x => kin (fun x => q x * u x) x / 2 + (W x + μ) * (q x * u x) ^ 2) w
  --> w2 : 0 ≤ w + ∑ i, (ip (g i) fun x => q x * u x) ^ 2
  have R := (cint c (fun x => (δ-(kin p x+kin q x)/2)*u x^2) (by have := s.continuous; unfold kin; fp) (by simp +contextual)).hi
  --> R : HI (fun x => (δ - (kin p x + kin q x) / 2) * u x ^ 2) (∫ (x : Space), (δ - (kin p x + kin q x) / 2) * u x ^ 2)
  have r := R.nn fun x => mul_nonneg (by linarith [k x]) (sq_nonneg _)
  --> r : 0 ≤ ∫ (x : Space), (δ - (kin p x + kin q x) / 2) * u x ^ 2
  refine ⟨_,((v1.add w1).add R).cf fun x => ?_,?_⟩
  --> x : Space
  --> ⊢ … = kin (fun x => p x * u x) x / 2 + (V x + μ) * (p x * u x) ^ 2 + (kin (fun x => q x * u x) x / 2 + (W x + μ) * (q x * u x) ^ 2) + (δ - (kin p x + kin q x) / 2) * u x ^ 2
  · have z (v) : Dv v (fun x => p x^2+q x^2) x=0 := by simp only [pq,Dv_const]
    simp only [Dv_add (ps.pow 2) (qs.pow 2),Dv_pow _ ps,Dv_pow _ qs] at z
    --> z : ∀ (v : Space), ↑2 * p x ^ (2 - 1) * Dv v p x + ↑2 * q x ^ (2 - 1) * Dv v q x = 0
    linear_combination (norm := (simp only [kin,H,Dv_mul ps s,Dv_mul qs s,Fin.sum_univ_three]; norm_num; ring)) -(kin u x/2+μ*u x^2)*pq x-u x/2*(Dv (ee 0) u x*z (ee 0)+Dv (ee 1) u x*z (ee 1)+Dv (ee 2) u x*z (ee 2))
  --> ⊢ 0 ≤ (v + w + ∫ (x : Space), (δ - (kin p x + kin q x) / 2) * u x ^ 2) + …
  · have e (p f : Fn) : ip (fun x => p x*f x) u=ip f fun x => p x*u x := by unfold ip; ic x; /-> x : Space  ⊢ p x * f x * u x = f x * (p x * u x) -/ ring
    simp only [Fintype.sum_sum_type,Sum.elim_inl,Sum.elim_inr,e]; /-> ⊢ 0 ≤ … + (∑ x, (ip (f x) fun x => p x * u x) ^ 2 + ∑ x, (ip (g x) fun x => q x * u x) ^ 2) -/ linarith
lemma OB.shift {V μ T} (h : OB V μ T) (p : Space) : OB (fun x => V (x-p)) μ T := by
  obtain ⟨I,_,f,a,b,c⟩ := h
  --> I : Type;  w✝ : Fintype I;  f : I → Space → ℝ;  a : ∀ (i : I), Continuous (f i) ∧ L2 (f i)
  --> b : ∑ i, ip (f i) (f i) ≤ T
  --> c : ∀ (u : Space → ℝ), ContDiff ℝ (↑⊤) u → HasCompactSupport u → ∃ v, HI (fun x => kin u x / 2 + (V x + μ) * u x ^ 2) v ∧ 0 ≤ v + ∑ i, ip (f i) u ^ 2
  have m := measurePreserving_sub_right volume p
  --> m : MeasurePreserving (fun x => x - p) volume volume
  have e (f g : Fn) : ip (fun x => f (x-p)) g=ip f fun x => g (x+p) := by rw [ip,← integral_add_right_eq_self _ p]; /-> ⊢ ∫ (x : Space), f (x + p - p) * g (x + p) ∂volume = ip f fun x => g (x + p) -/ simp [ip]
  refine ⟨I,inferInstance,fun i x => f i (x-p),fun i => ⟨(a i).1.comp (by fp),(a i).2.comp_measurePreserving m⟩,by simpa [e],fun u s k => ?_⟩
  --> u : Space → ℝ;  s : ContDiff ℝ (↑⊤) u;  k : HasCompactSupport u
  --> ⊢ ∃ v, HI (fun x => kin u x / 2 + ((fun x => V (x - p)) x + μ) * u x ^ 2) v ∧ 0 ≤ v + ∑ i, ip ((fun i x => f i (x - p)) i) u ^ 2
  obtain ⟨v,x,y⟩ := c (fun x => u (x+p)) (by fp) (k.comp_homeomorph (.addRight p))
  --> v : ℝ;  x : HI (fun x => kin (fun x => u (x + p)) x / 2 + (V x + μ) * u (x + p) ^ 2) v
  --> y : 0 ≤ v + ∑ i, (ip (f i) fun x => u (x + p)) ^ 2
  exact ⟨v,(x.mp m).cf (by simp [kin_shift]),by simpa only [e]⟩
lemma stepf : ∃ g d : ℝ → ℝ, Sm g ∧ (∀ z, HasDerivAt g (d z) z) ∧ (∀ z, d z^2 ≤ 2*0.0056) ∧ (∀ z≤10, g z=0) ∧ ∀ z≥25, g z=π/2 := by
  let b : ContDiffBump (17.5:ℝ) := ⟨7.49,7.5,by norm_num,by norm_num⟩
  have d (z) := ((b.continuous_normed (μ := volume)).integral_hasStrictDerivAt 10 z).hasDerivAt.const_mul (π/2)
  --> d : ∀ (z : ℝ), HasDerivAt (fun y => π / 2 * ∫ (x : ℝ) in 10..y, b.normed volume x) (π / 2 * b.normed volume z) z
  have s : Function.support (b.normed volume)=Ioo 10 25 := by rw [b.support_normed_eq,Real.ball_eq_Ioo]; /-> ⊢ Ioo (17.5 - b.rOut) (17.5 + b.rOut) = Ioo 10 25 -/ norm_num [b]
  refine ⟨_,_,contDiff_infty_iff_deriv.2 ⟨fun z => (d z).differentiableAt,?_⟩,d,fun z => ?_,fun z h => ?_,fun z h => ?_⟩
  --> ⊢ ContDiff ℝ (↑⊤) (deriv fun y => π / 2 * ∫ (x : ℝ) in 10..y, b.normed volume x)
  · rw [funext fun z => (d z).deriv]; /-> ⊢ ContDiff ℝ ↑⊤ fun z => π / 2 * b.normed volume z -/ exact contDiff_const.mul b.contDiff_normed
  --> z : ℝ  ⊢ (π / 2 * b.normed volume z) ^ 2 ≤ 2 * 56e-4
  · have p : b.normed volume z ≤ 1/volume.real (Metric.closedBall (17.5:ℝ) b.rIn) := div_le_div₀ zero_le_one b.le_one (by rw [Real.volume_real_closedBall b.rIn_pos.le]; norm_num [b]) (b.measure_closedBall_le_integral volume)
    have q := b.nonneg_normed (μ := volume) z
    --> q : 0 ≤ b.normed volume z
    rw [Real.volume_real_closedBall b.rIn_pos.le] at p
    --> p : b.normed volume z ≤ 1 / (2 * b.rIn)
    grw [p,pi_lt_d2]; /-> ⊢ (3.15 / 2 * (1 / (2 * b.rIn))) ^ 2 ≤ 2 * 56e-4 -/ norm_num [b]
  --> z : ℝ;  h : z ≤ 10  ⊢ π / 2 * ∫ (x : ℝ) in 10..z, b.normed volume x = 0
  · rw [intervalIntegral.integral_congr (g := fun _ => 0) fun x k => Function.notMem_support.1 (by rw [s]; exact fun m => m.1.not_ge (k.2.trans (by simpa)))]; /-> ⊢ π / 2 * ∫ (x : ℝ) in 10..z, 0 = 0 -/ simp
  --> z : ℝ;  h : z ≥ 25  ⊢ π / 2 * ∫ (x : ℝ) in 10..z, b.normed volume x = π / 2
  · rw [intervalIntegral.integral_eq_integral_of_support_subset (by rw [s]; exact fun x k => ⟨k.1,k.2.le.trans h⟩),b.integral_normed,mul_one]
variable [FA : FF0]
lemma RBp {b} (h : b ∈ range 34) : 0<RB b := (f5 b (mem_range.1 h)).1
lemma RRp {k} (h : k<68) : 0<RR k := (f4.1 k h).1
lemma qp {e s b} (he : e<NE) (hs : s<2) (h : b ∈ range 34) : 0≤qq e s b := (f7 e he s hs).2.2 b (mem_range.1 h)
lemma Apl {e s k r} (he : e<NE) (hs : s<2) (hk : k<68) (r0 : 0<r) : -12/r ≤ Ap e s k r := by
  have := sum_nonneg fun b h => mul_nonneg (qp he hs h) (HH1 (RRp hk) (RBp h) r0).1
  --> this : 0 ≤ ∑ i ∈ range 34, qq e s i * HH (RR k) (RB i) r
  unfold Ap; gcongr; /-> ⊢ -12 ≤ ∑ b ∈ range 34, qq e s b * HH (RR k) (RB b) r - ZZ e s -/ linarith [(f7 e he s hs).2.1]
lemma onec {e s k i} {r l m : ℝ} (he : e<NE) (hs : s<2) (hk : k<68) (hi : i<NG) (p : rg i<r) (q : r ≤ rg (i+1)) (l0 : 0 ≤ l) (m0 : 0 ≤ m) (h : l+m=1) (E : r^2=l*rg i^2+m*rg (i+1)^2) : l*one e s k i 0+m*one e s k i 1 ≤ Ap e s k r+0.000005/r^2 := by
  obtain ⟨g0,g1,-,g⟩ := f12
  --> g0 : rg 0 = 0;  g1 : 12 * rg 1 ≤ 5e-6;  g : ∀ i < NG, rg i < rg (i + 1)
  have r0 := (gnn g0 g i hi.le).trans_lt p
  --> r0 : 0 < r
  unfold one; split_ifs with z
  --> z : i = 0  ⊢ l * 0 + m * 0 ≤ Ap e s k r + 5e-6 / r ^ 2
  · subst z; grw [← Apl he hs hk r0]; simp only [mul_zero,add_zero]; field_simp; /-> hi : 0 < NG;  p : rg 0 < r;  q : r ≤ rg (0 + 1);  E : r ^ 2 = l * rg 0 ^ 2 + m * rg (0 + 1) ^ 2  ⊢ 0 * r ^ 2 ≤ -(12 * r) + 5e-6 -/ linarith
  --> z : ¬i = 0
  --> ⊢ l * low (rg i) (rg (i + 1)) (HQ e s k i) (HQ e s k (i + 1)) (rg (i + 0)) + m * low (rg i) (rg (i + 1)) (HQ e s k i) (HQ e s k (i + 1)) (rg (i + 1)) ≤ Ap e s k r + 5e-6 / r ^ 2
  have a0 : 0<rg i := by obtain ⟨j,rfl⟩ := Nat.exists_eq_succ_of_ne_zero z; /-> j : ℕ;  hi : j.succ < NG;  p : rg j.succ < r;  q : r ≤ rg (j.succ + 1);  E : r ^ 2 = l * rg j.succ ^ 2 + m * rg (j.succ + 1) ^ 2;  z : ¬j.succ = 0  ⊢ 0 < rg j.succ -/ exact (gnn g0 g j (by omega)).trans_lt (g j (by omega))
  have b0 := r0.trans_le q
  --> b0 : 0 < rg (i + 1)
  have ba := sub_pos.2 (g i hi)
  --> ba : 0 < rg (i + 1) - rg i
  have C : HQ e s k i+(HQ e s k (i+1)-HQ e s k i)/(rg (i+1)-rg i)*(r-rg i) ≤ r*Ap e s k r := by
    rw [Ap,mul_div_cancel₀ _ r0.ne']; simp only [HQ,HT,sub_sub_sub_cancel_right,sub_add_eq_add_sub,← sum_sub_distrib,Finset.sum_div,sum_mul,← sum_add_distrib]
    --> ⊢ ∑ x ∈ range 34, (qq e s x * HH (RR k) (RB x) (rg i) + (qq e s x * HH (RR k) (RB x) (rg (i + 1)) - qq e s x * HH (RR k) (RB x) (rg i)) / (rg (i + 1) - rg i) * (r - rg i)) - ZZ e s ≤ ∑ b ∈ range 34, qq e s b * HH (RR k) (RB b) r - ZZ e s
    refine sub_le_sub_right (sum_le_sum fun b hb => ?_) _
    --> b : ℕ;  hb : b ∈ range 34
    --> ⊢ qq e s b * HH (RR k) (RB b) (rg i) + (qq e s b * HH (RR k) (RB b) (rg (i + 1)) - qq e s b * HH (RR k) (RB b) (rg i)) / (rg (i + 1) - rg i) * (r - rg i) ≤ qq e s b * HH (RR k) (RB b) r
    have := (HHc (RRp hk) (RBp hb)).2 a0 b0 (div_nonneg (sub_nonneg.2 q) ba.le) (div_nonneg (sub_nonneg.2 p.le) ba.le) (by field_simp; /-> ⊢ rg (i + 1) - r + (r - rg i) = rg (i + 1) - rg i -/ ring)
    --> this : ((rg (i + 1) - r) / (rg (i + 1) - rg i)) • HH (RR k) (RB b) (rg i) + ((r - rg i) / (rg (i + 1) - rg i)) • HH (RR k) (RB b) (rg (i + 1)) ≤ HH (RR k) (RB b) (((rg (i + 1) - r) / (rg (i + 1) - rg i)) • rg i + ((r - rg i) / (rg (i + 1) - rg i)) • rg (i + 1))
    simp only [smul_eq_mul] at this
    --> this : (rg (i + 1) - r) / (rg (i + 1) - rg i) * HH (RR k) (RB b) (rg i) + (r - rg i) / (rg (i + 1) - rg i) * HH (RR k) (RB b) (rg (i + 1)) ≤ HH (RR k) (RB b) ((rg (i + 1) - r) / (rg (i + 1) - rg i) * rg i + (r - rg i) / (rg (i + 1) - rg i) * rg (i + 1))
    convert mul_le_mul_of_nonneg_left this (qp he hs hb) using 1 <;> try rfl
    --> ⊢ … = qq e s b * ((rg (i + 1) - r) / (rg (i + 1) - rg i) * HH (RR k) (RB b) (rg i) + (r - rg i) / (rg (i + 1) - rg i) * HH (RR k) (RB b) (rg (i + 1)))
    · field_simp; /-> ⊢ qq e s b * (HH (RR k) (RB b) (rg i) * (rg (i + 1) - rg i) + (HH (RR k) (RB b) (rg (i + 1)) - HH (RR k) (RB b) (rg i)) * (r - rg i)) = qq e s b * (HH (RR k) (RB b) (rg i) * (rg (i + 1) - r) + HH (RR k) (RB b) (rg (i + 1)) * (r - rg i)) -/ ring
    --> ⊢ qq e s b * HH (RR k) (RB b) r = qq e s b * HH (RR k) (RB b) ((rg (i + 1) - r) / (rg (i + 1) - rg i) * rg i + (r - rg i) / (rg (i + 1) - rg i) * rg (i + 1))
    · congr 2; field_simp; /-> ⊢ r * (rg (i + 1) - rg i) = (rg (i + 1) - r) * rg i + rg (i + 1) * (r - rg i) -/ ring
  simp only [low,add_zero]
  generalize (HQ e s k (i+1)-HQ e s k i)/(rg (i+1)-rg i)=M at *
  --> M : ℝ;  C : HQ e s k i + M * (r - rg i) ≤ r * Ap e s k r
  --> ⊢ l * (M + max (HQ e s k i - M * rg i) 0 / rg (i + 1) + 5e-6 / rg (i + 1) ^ 2 + min (HQ e s k i - M * rg i) 0 / rg i) + m * (M + max (HQ e s k i - M * rg i) 0 / rg (i + 1) + 5e-6 / rg (i + 1) ^ 2 + min (HQ e s k i - M * rg i) 0 / rg (i + 1)) ≤ Ap e s k r + 5e-6 / r ^ 2
  generalize HQ e s k i=F at *; generalize rg (i+1)=b at *; generalize rg i=a at *
  --> F b : ℝ;  q : r ≤ b;  b0 : 0 < b;  a : ℝ;  p : a < r;  a0 : 0 < a
  --> C : F + M * (r - a) ≤ r * Ap e s k r;  E : r ^ 2 = l * a ^ 2 + m * b ^ 2;  ba : 0 < b - a
  --> ⊢ l * (M + max (F - M * a) 0 / b + 5e-6 / b ^ 2 + min (F - M * a) 0 / a) + m * (M + max (F - M * a) 0 / b + 5e-6 / b ^ 2 + min (F - M * a) 0 / b) ≤ Ap e s k r + 5e-6 / r ^ 2
  have T {a : ℝ} (h : 0<a) : 3/2/r-a^2/(2*r^3) ≤ 1/a := sub_nonneg.1 ((show 0≤(a-r)^2*(a+2*r)/(2*a*r^3) by pos).trans_eq (by field_simp; /-> p : a✝ < r;  a0 : 0 < a✝;  C : F + M * (r - a✝) ≤ r * Ap e s k r;  E : r ^ 2 = l * a✝ ^ 2 + m * b ^ 2;  ba : 0 < b - a✝;  h : 0 < a  ⊢ (a - r) ^ 2 * (a + r * 2) = r ^ 3 * 2 - a * (r ^ 2 * 3 - a ^ 2) -/ ring))
  have c : r⁻¹ ≤ l*(1/a)+m*(1/b) := by grw [← T a0,← T b0]; apply le_of_eq; field_simp; /-> ⊢ r ^ 2 * 2 = l * (r ^ 2 * 3 - a ^ 2) + m * (r ^ 2 * 3 - b ^ 2) -/ linear_combination -E-3*r^2*h
  have c1 := mul_le_mul_of_nonpos_left c (min_le_right (F-M*a) 0)
  --> c1 : min (F - M * a) 0 * (l * (1 / a) + m * (1 / b)) ≤ min (F - M * a) 0 * r⁻¹
  have c2 : max (F-M*a) 0/b+0.000005/b^2 ≤ max (F-M*a) 0/r+0.000005/r^2 := by gcongr
  have c3 : M+(max (F-M*a) 0+min (F-M*a) 0)/r ≤ Ap e s k r := by rw [max_add_min]; field_simp; /-> ⊢ M * r + (F - M * a + 0) ≤ r * Ap e s k r -/ linarith
  rw [eq_sub_of_add_eq h] at c1 ⊢
  --> c1 : min (F - M * a) 0 * ((1 - m) * (1 / a) + m * (1 / b)) ≤ min (F - M * a) 0 * r⁻¹
  --> ⊢ (1 - m) * … + … ≤ Ap e s k r + 5e-6 / r ^ 2
  linear_combination c1+c2+c3
lemma pointw {e} {a b : ℝ} (he : e<NE) (e2 : 2≤e) (a0 : 0<a) (b0 : 0<b) (h1 : tt e≤a+b) (h2 : a≤b+tt e) (h3 : b≤a+tt e) :
    (∃ k<68, Wf (cc e 0) a b ≤ Ap e 0 k a+0.000005/a^2+(Ap e 1 k b+0.000005/b^2)+(0.2-0.6/RR k)) ∧ Wf (cc e 1) a b ≤ -(de 0+de 1) := by
  obtain ⟨g0,-,gn,g⟩ := f12
  --> g0 : rg 0 = 0;  gn : 10100 ≤ rg NG;  g : ∀ i < NG, rg i < rg (i + 1)
  by_cases F : 10000≤a ∧ 10000≤b
  --> F : 10000 ≤ a ∧ 10000 ≤ b
  · have W (s) : Wf (cc e s) a b ≤ far e s := sum_le_sum fun k hk => by
      --> s k : ℕ;  hk : k ∈ range NK
      --> ⊢ cc e s k * (rexp (-al k * a ^ 2) * rexp (-be k * b ^ 2)) ≤ if al k + be k = 0 then cc e s k else |cc e s k| * rexp (-(al k + be k) * 100000000)
      obtain ⟨p,q⟩ := f2 k (mem_range.1 hk)
      --> p : 0 ≤ al k;  q : 0 ≤ be k
      split_ifs
      --> h✝ : al k + be k = 0  ⊢ cc e s k * (rexp (-al k * a ^ 2) * rexp (-be k * b ^ 2)) ≤ cc e s k
      · simp [show al k=0 by linarith,show be k=0 by linarith]
      --> h✝ : ¬al k + be k = 0
      --> ⊢ cc e s k * (rexp (-al k * a ^ 2) * rexp (-be k * b ^ 2)) ≤ |cc e s k| * rexp (-(al k + be k) * 100000000)
      rw [← exp_add]; refine mul_le_mul (le_abs_self _) (exp_le_exp.2 ?_) (by pos) (by pos)
      --> ⊢ -al k * a ^ 2 + -be k * b ^ 2 ≤ -(al k + be k) * 100000000
      nlinarith only [p,q,pow_le_pow_left₀ (by simp) F.1 2,pow_le_pow_left₀ (by simp) F.2 2]
    obtain ⟨p,q⟩ := (f13 e he).resolve_left (by omega)
    --> p : far e 0 ≤ 776e-4;  q : far e 1 ≤ -(de 0 + de 1)
    have A {s r} (hs : s<2) (h : 10000≤r) : -0.0012 ≤ Ap e s 67 r+0.000005/r^2 := le_add_of_le_of_nonneg (le_trans (by rw [le_div_iff₀ (by linarith)]; linarith) (Apl he hs (by simp) (by linarith))) (by pos)
    exact ⟨⟨67,by simp,by rw [f4.2]; linarith [W 0,A two_pos F.1,A one_lt_two F.2]⟩,(W 1).trans q⟩
  --> F : ¬(10000 ≤ a ∧ 10000 ≤ b)
  have t := (f6 e he).2.2.2
  --> t : tt e ≤ 100
  have C {r : ℝ} (r0 : 0<r) (h : r≤10100) : ∃ i<NG, rg i<r ∧ r≤rg (i+1) ∧ ∃ l m : ℝ, 0 ≤ l ∧ 0 ≤ m ∧ l+m=1 ∧ r^2=l*rg i^2+m*rg (i+1)^2 := by
    obtain ⟨i,a,b,c⟩ := cell rg NG r (g0 ▸ r0) (h.trans gn)
    --> a0 : 0 < a✝;  b0 : 0 < b✝;  h1 : tt e ≤ a✝ + b✝;  h2 : a✝ ≤ b✝ + tt e;  h3 : b✝ ≤ a✝ + tt e
    --> F : ¬(10000 ≤ a✝ ∧ 10000 ≤ b✝);  i : ℕ;  a : i < NG;  b : rg i < r;  c : r ≤ rg (i + 1)
    obtain ⟨l,m,p,q,s,t⟩ := Icc_subset_segment (𝕜 := ℝ) ⟨pow_le_pow_left₀ (gnn g0 g i a.le) b.le 2,pow_le_pow_left₀ r0.le c 2⟩
    --> l m : ℝ;  p : 0 ≤ l;  q : 0 ≤ m;  s : l + m = 1;  t : l • rg i ^ 2 + m • rg (i + 1) ^ 2 = r ^ 2
    exact ⟨i,a,b,c,l,m,p,q,s,t.symm⟩
  obtain ⟨i,hi,i1,i2,l,m,l0,m0,lm,ea⟩ := C a0 (by contrapose! F; /-> F : 10100 < a  ⊢ 10000 ≤ a ∧ 10000 ≤ b -/ constructor <;> linarith)
  --> i : ℕ;  hi : i < NG;  i1 : rg i < a;  i2 : a ≤ rg (i + 1);  l m : ℝ;  l0 : 0 ≤ l;  m0 : 0 ≤ m
  --> lm : l + m = 1;  ea : a ^ 2 = l * rg i ^ 2 + m * rg (i + 1) ^ 2
  obtain ⟨j,hj,j1,j2,n,o,n0,o0,no,eb⟩ := C b0 (by contrapose! F; /-> F : 10100 < b  ⊢ 10000 ≤ a ∧ 10000 ≤ b -/ constructor <;> linarith)
  --> j : ℕ;  hj : j < NG;  j1 : rg j < b;  j2 : b ≤ rg (j + 1);  n o : ℝ;  n0 : 0 ≤ n;  o0 : 0 ≤ o
  --> no : n + o = 1;  eb : b ^ 2 = n * rg j ^ 2 + o * rg (j + 1) ^ 2
  obtain ⟨hk,H⟩ := ((((f14 e he).resolve_left (by omega) i hi j hj).resolve_left (by linarith)).resolve_left (by linarith)).resolve_left (by linarith)
  --> hk : ki e i j < 68
  --> H : ∀ v < 2, ∀ w < 2, up e 0 i j v w ≤ one e 0 (ki e i j) i v + one e 1 (ki e i j) j w + (0.2 - 0.6 / RR (ki e i j)) ∧ up e 1 i j v w ≤ -(de 0 + de 1)
  have W (s) (U : ℕ → ℕ → ℝ) (h : ∀ v<2, ∀ w<2, up e s i j v w ≤ U v w) : Wf (cc e s) a b ≤ l*n*U 0 0+l*o*U 0 1+m*n*U 1 0+m*o*U 1 1 := by
    grw [← h 0 two_pos 0 two_pos,← h 0 two_pos 1 one_lt_two,← h 1 one_lt_two 0 two_pos,← h 1 one_lt_two 1 one_lt_two]
    --> ⊢ Wf (cc e s) a b ≤ l * n * up e s i j 0 0 + l * o * up e s i j 0 1 + m * n * up e s i j 1 0 + m * o * up e s i j 1 1
    simp only [up,Wf,mul_sum,← sum_add_distrib]; refine sum_le_sum fun k hk => ?_
    --> k : ℕ;  hk : k ∈ range NK  ⊢ (long)
    obtain ⟨p,q⟩ := f2 k (mem_range.1 hk)
    --> p : 0 ≤ al k;  q : 0 ≤ be k  ⊢ (long)
    obtain ⟨p1,p2,p3⟩ := expc p l0 m0 lm ea (by gcongr)
    --> p1 : rexp (-al k * a ^ 2) ≤ l * rexp (-al k * rg i ^ 2) + m * rexp (-al k * rg (i + 1) ^ 2)
    --> p2 : 0 ≤ l * tang (al k) (rg i ^ 2) (rg (i + 1) ^ 2) (rg i ^ 2) + m * tang (al k) (rg i ^ 2) (rg (i + 1) ^ 2) (rg (i + 1) ^ 2)
    --> p3 : l * tang (al k) (rg i ^ 2) (rg (i + 1) ^ 2) (rg i ^ 2) + m * tang (al k) (rg i ^ 2) (rg (i + 1) ^ 2) (rg (i + 1) ^ 2) ≤ rexp (-al k * a ^ 2)
    --> ⊢ (long)
    obtain ⟨q1,q2,q3⟩ := expc q n0 o0 no eb (by gcongr)
    --> q1 : rexp (-be k * b ^ 2) ≤ n * rexp (-be k * rg j ^ 2) + o * rexp (-be k * rg (j + 1) ^ 2)
    --> q2 : 0 ≤ n * tang (be k) (rg j ^ 2) (rg (j + 1) ^ 2) (rg j ^ 2) + o * tang (be k) (rg j ^ 2) (rg (j + 1) ^ 2) (rg (j + 1) ^ 2)
    --> q3 : n * tang (be k) (rg j ^ 2) (rg (j + 1) ^ 2) (rg j ^ 2) + o * tang (be k) (rg j ^ 2) (rg (j + 1) ^ 2) (rg (j + 1) ^ 2) ≤ rexp (-be k * b ^ 2)
    --> ⊢ (long)
    by_cases c : cc e s k<0 <;> simp only [sg,c,if_true,if_false,one_ne_zero,lA,lB,hA,hB,add_zero]
    --> c : cc e s k < 0  ⊢ (long)
    · linarith only [mul_le_mul_of_nonpos_left (mul_le_mul p3 q3 q2 (by pos)) c.le]
    --> c : ¬cc e s k < 0
    --> ⊢ cc e s k * (rexp (-al k * a ^ 2) * rexp (-be k * b ^ 2)) ≤ l * n * (cc e s k * rexp (-al k * rg i ^ 2) * rexp (-be k * rg j ^ 2)) + l * o * (cc e s k * rexp (-al k * rg i ^ 2) * rexp (-be k * rg (j + 1) ^ 2)) + m * n * (cc e s k * rexp (-al k * rg (i + 1) ^ 2) * rexp (-be k * rg j ^ 2)) + m * o * (cc e s k * rexp (-al k * rg (i + 1) ^ 2) * rexp (-be k * rg (j + 1) ^ 2))
    · linarith only [mul_le_mul_of_nonneg_left (mul_le_mul p1 q1 (by pos) (by pos)) (not_lt.1 c)]
  have p := onec he two_pos hk hi i1 i2 l0 m0 lm ea
  --> p : l * one e 0 (ki e i j) i 0 + m * one e 0 (ki e i j) i 1 ≤ Ap e 0 (ki e i j) a + 5e-6 / a ^ 2
  have q := onec he one_lt_two hk hj j1 j2 n0 o0 no eb
  --> q : n * one e 1 (ki e i j) j 0 + o * one e 1 (ki e i j) j 1 ≤ Ap e 1 (ki e i j) b + 5e-6 / b ^ 2
  have u := W 0 _ fun v a w b => (H v a w b).1
  --> u : Wf (cc e 0) a b ≤ l * n * (one e 0 (ki e i j) i 0 + one e 1 (ki e i j) j 0 + (0.2 - 0.6 / RR (ki e i j))) + l * o * (one e 0 (ki e i j) i 0 + one e 1 (ki e i j) j 1 + (0.2 - 0.6 / RR (ki e i j))) + m * n * (one e 0 (ki e i j) i 1 + one e 1 (ki e i j) j 0 + (0.2 - 0.6 / RR (ki e i j))) + m * o * (one e 0 (ki e i j) i 1 + one e 1 (ki e i j) j 1 + (0.2 - 0.6 / RR (ki e i j)))
  have v := W 1 _ fun v a w b => (H v a w b).2
  --> v : Wf (cc e 1) a b ≤ l * n * -(de 0 + de 1) + l * o * -(de 0 + de 1) + m * n * -(de 0 + de 1) + m * o * -(de 0 + de 1)
  simp only [eq_sub_of_add_eq lm,eq_sub_of_add_eq no] at p q u v
  --> p : (1 - m) * one e 0 (ki e i j) i 0 + m * one e 0 (ki e i j) i 1 ≤ Ap e 0 (ki e i j) a + 5e-6 / a ^ 2
  --> q : (1 - o) * one e 1 (ki e i j) j 0 + o * one e 1 (ki e i j) j 1 ≤ Ap e 1 (ki e i j) b + 5e-6 / b ^ 2
  --> u : Wf (cc e 0) a b ≤ (1 - m) * (1 - o) * … + (1 - m) * o * … + m * (1 - o) * … + …
  --> v : Wf (cc e 1) a b ≤ (1 - m) * (1 - o) * -(de 0 + de 1) + (1 - m) * o * -(de 0 + de 1) + m * (1 - o) * -(de 0 + de 1) + m * o * -(de 0 + de 1)
  exact ⟨⟨_,hk,by linarith only [p,q,u]⟩,by linarith only [v]⟩
lemma Vint {α : Type} [MeasureSpace α] {P : α → Space} {F : α → ℝ} (m : Measurable P) (mF : ∀ x, 0≤F x) (I : Integrable F) (J : ∀ p, Integrable fun x => F x/‖P x-p‖) (e f t) : Integrable fun x => Vx e f t (P x)*F x := by
  have A (e s) (k : Fin 68) (p) : Integrable fun x => Ap e s k ‖P x-p‖*F x := by
    refine ((HI.sum (range 34) fun b h => (((J p).bdd_mul (f := fun x => HH (RR k) (RB b) ‖P x-p‖) (c := max 1 ‖HH (RR k) (RB b) 0‖) (Measurable.aestronglyMeasurable (by unfold HH PP; fp)) (.of_forall fun x => ?_)).hi.mul (qq e s b))).sub ((J p).hi.mul (ZZ e s))).1.cf fun x => by simp only [Ap,← mul_assoc,← sum_mul]; /-> x : α  ⊢ (∑ b ∈ range 34, qq e s b * HH (RR ↑k) (RB b) ‖P x - p‖ - ZZ e s) / ‖P x - p‖ * F x = (∑ i ∈ range 34, qq e s i * HH (RR ↑k) (RB i) ‖P x - p‖) * (F x / ‖P x - p‖) - ZZ e s * (F x / ‖P x - p‖) -/ ring
    --> b : ℕ;  h : b ∈ range 34;  x : α  ⊢ ‖HH (RR ↑k) (RB b) ‖P x - p‖‖ ≤ max 1 ‖HH (RR ↑k) (RB b) 0‖
    rcases (norm_nonneg (P x-p)).eq_or_lt with z|z
    --> z : 0 = ‖P x - p‖
    · rw [← z]; /-> ⊢ ‖HH (RR ↑k) (RB b) 0‖ ≤ max 1 ‖HH (RR ↑k) (RB b) 0‖ -/ exact le_max_right _ _
    --> z : 0 < ‖P x - p‖
    · have := HH1 (RRp k.2) (RBp h) z; rw [norm_of_nonneg this.1]; /-> this : 0 ≤ HH (RR ↑k) (RB b) ‖P x - p‖ ∧ HH (RR ↑k) (RB b) ‖P x - p‖ ≤ 1  ⊢ HH (RR ↑k) (RB b) ‖P x - p‖ ≤ max 1 ‖HH (RR ↑k) (RB b) 0‖ -/ exact le_max_of_le_left this.2
  have B (k : Fin 68) : Integrable fun x => (Ap e 0 k ‖P x‖+Ap f 1 k ‖P x-zp t‖-0.6/RR k)*F x := (((A e 0 k 0).hi.add (A f 1 k (zp t)).hi).sub (I.hi.mul (0.6/RR k))).1.cf fun x => by rw [sub_zero]; /-> k : Fin 68;  x : α  ⊢ (Ap e 0 ↑k ‖P x‖ + Ap f 1 ↑k ‖P x - zp t‖ - 0.6 / RR ↑k) * F x = Ap e 0 ↑k ‖P x‖ * F x + Ap f 1 ↑k ‖P x - zp t‖ * F x - 0.6 / RR ↑k * F x -/ ring
  refine (Finset.sup'_induction Finset.univ_nonempty _ (p := fun f : α → ℝ => Integrable f) (fun _ a _ b => a.sup b) fun k _ => B k).cf fun x => ?_
  --> x : α
  --> ⊢ Vx e f t (P x) * F x = Finset.univ.sup' ⋯ (fun k x => (Ap e 0 ↑k ‖P x‖ + Ap f 1 ↑k ‖P x - zp t‖ - 0.6 / RR ↑k) * F x) x
  rw [Finset.sup'_apply,Finset.sup'_univ_eq_ciSup,Vx,Vf,Real.iSup_mul_of_nonneg (mF x)]
lemma obE {e} (he : e<NE) (e2 : 2≤e) : OB (Vx e e (tt e)) (0.2+de e) (tr e) := by
  refine ⟨Fin 14,inferInstance,fun k => gf e (48+k),fun k => ⟨gfC _ _,fnL _ _ _⟩,by rw [← trE,Finset.sum_range],fun u s c => ?_⟩
  --> u : Space → ℝ;  s : ContDiff ℝ (↑⊤) u;  c : HasCompactSupport u
  --> ⊢ ∃ v, HI (fun x => kin u x / 2 + (Vx e e (tt e) x + (0.2 + de e)) * u x ^ 2) v ∧ 0 ≤ v + ∑ i, ip ((fun k => gf e (48 + ↑k)) i) u ^ 2
  have N := toNi s c
  --> N : Ni u
  have t := nzp (f6 e he).2.2.1
  --> t : ‖zp (tt e)‖ = tt e
  have P := ((aen 0).and (aen (zp (tt e)))).mono fun x h => pointw (a := ‖x‖) he e2 (by simpa using h.1) h.2 (by linarith [norm_sub_norm_le (zp (tt e)) x,norm_sub_rev x (zp (tt e))]) (by linarith [norm_sub_norm_le x (zp (tt e))]) (by linarith [norm_sub_le x (zp (tt e))])
  --> P : ∀ᵐ (x : Space), (∃ k < 68, Wf (cc e 0) ‖x‖ ‖x - zp (tt e)‖ ≤ Ap e 0 k ‖x‖ + 5e-6 / ‖x‖ ^ 2 + (Ap e 1 k ‖x - zp (tt e)‖ + 5e-6 / ‖x - zp (tt e)‖ ^ 2) + (0.2 - 0.6 / RR k)) ∧ Wf (cc e 1) ‖x‖ ‖x - zp (tt e)‖ ≤ -(de 0 + de 1)
  have L := lehmann he e2 N (P.mono fun _ h => h.2)
  --> L : 0 ≤ qf e u + de e * ip u u + ∑ k ∈ range 14, ip (gf e (48 + k)) u ^ 2
  have V := (Vint (P := fun x : Space => x) (by fp) (fun x => sq_nonneg (u x)) N.l.integrable_sq (fun p => by simpa using singI s.continuous c 1 (by simp) p) e e (tt e)).hi
  --> V : HI (fun x => Vx e e (tt e) x * u x ^ 2) (∫ (x : Space), Vx e e (tt e) x * u x ^ 2)
  refine ⟨_,(((N.k.hi.mul (1/2)).add V).add ((hip N.l N.l).mul (0.2+de e))).cf fun x => by ring,?_⟩
  --> ⊢ 0 ≤ ((1 / 2 * ∫ (x : Space), kin u x) + ∫ (x : Space), Vx e e (tt e) x * u x ^ 2) + (0.2 + de e) * ip u u + …
  have S (p) := (singI s.continuous c 2 (by simp) p).hi.mul 0.000005
  --> S : ∀ (p : Space), HI (fun x => 5e-6 * (u x ^ 2 / ‖x - p‖ ^ 2)) (5e-6 * ∫ (x : Space), u x ^ 2 / ‖x - p‖ ^ 2)
  have := (qI e N).ae (((((N.k.hi.mul 0.49996).add V).add ((hip N.l N.l).mul 0.2)).add (S 0)).add (S (zp (tt e)))) (P.mono fun x ⟨⟨k,hk,h⟩,_⟩ => by
    --> x : Space
    --> x✝ : (∃ k < 68, Wf (cc e 0) ‖x‖ ‖x - zp (tt e)‖ ≤ Ap e 0 k ‖x‖ + 5e-6 / ‖x‖ ^ 2 + (Ap e 1 k ‖x - zp (tt e)‖ + 5e-6 / ‖x - zp (tt e)‖ ^ 2) + (0.2 - 0.6 / RR k)) ∧ Wf (cc e 1) ‖x‖ ‖x - zp (tt e)‖ ≤ -(de 0 + de 1)
    --> k : ℕ;  hk : k < 68
    --> h : Wf (cc e 0) ‖x‖ ‖x - zp (tt e)‖ ≤ Ap e 0 k ‖x‖ + 5e-6 / ‖x‖ ^ 2 + (Ap e 1 k ‖x - zp (tt e)‖ + 5e-6 / ‖x - zp (tt e)‖ ^ 2) + (0.2 - 0.6 / RR k)
    --> right✝ : Wf (cc e 1) ‖x‖ ‖x - zp (tt e)‖ ≤ -(de 0 + de 1)
    --> ⊢ th e / 2 * kin u x + We e x * u x ^ 2 ≤ 0.49996 * kin u x + Vx e e (tt e) x * u x ^ 2 + 0.2 * (u x * u x) + 5e-6 * (u x ^ 2 / ‖x - 0‖ ^ 2) + 5e-6 * (u x ^ 2 / ‖x - zp (tt e)‖ ^ 2)
    have a : Ap e 0 k ‖x‖+Ap e 1 k ‖x-zp (tt e)‖-0.6/RR k ≤ Vx e e (tt e) x := le_ciSup_of_le (Set.finite_range _).bddAbove ⟨k,hk⟩ le_rfl
    have b := mul_le_mul_of_nonneg_right ((f8 e he).resolve_left (by omega)).2 (kin_nn u x)
    --> b : th e * kin u x ≤ 0.99992 * kin u x
    change We e x ≤ _ at h
    --> h : We e x ≤ Ap e 0 k ‖x‖ + 5e-6 / ‖x‖ ^ 2 + (Ap e 1 k ‖x - zp (tt e)‖ + 5e-6 / ‖x - zp (tt e)‖ ^ 2) + (0.2 - 0.6 / RR k)
    rw [sub_zero]; /-> ⊢ … ≤ … + 5e-6 * (u x ^ 2 / ‖x‖ ^ 2) + … -/ linear_combination b/2+u x^2*a+u x^2*h)
  --> this : qf e u ≤ (((0.49996 * ∫ (x : Space), kin u x) + ∫ (x : Space), Vx e e (tt e) x * u x ^ 2) + 0.2 * ip u u + 5e-6 * ∫ (x : Space), u x ^ 2 / ‖x - 0‖ ^ 2) + 5e-6 * ∫ (x : Space), u x ^ 2 / ‖x - zp (tt e)‖ ^ 2
  rw [Finset.sum_range] at L
  --> L : 0 ≤ qf e u + de e * ip u u + ∑ i, ip (gf e (48 + ↑i)) u ^ 2
  linarith [hardy s c 0,hardy s c (zp (tt e))]
lemma obF {t} (h : 35≤t) : OB (Vx 2 3 t) (0.2+de 2+0.0056) (tr 2+tr 3) := by
  obtain ⟨z1,z2,z3,z4,dd,s1,s2,q,-⟩ := f23
  --> z1 : ZZ 2 0 = 12;  z2 : ZZ 2 1 = 0;  z3 : ZZ 3 0 = 0;  z4 : ZZ 3 1 = 9;  dd : de 3 = de 2
  --> s1 : ∑ b ∈ range 34, qq 2 0 b = 12;  s2 : ∑ b ∈ range 34, qq 3 1 b = 9
  --> q : ∀ b < 34, qq 2 1 b = 0 ∧ qq 3 0 b = 0
  have n := f1
  --> n : 4 < NE
  obtain ⟨g,d,gs,gd,db,g0,g1⟩ := stepf
  --> g d : ℝ → ℝ;  gs : ContDiff ℝ (↑⊤) g;  gd : ∀ (z : ℝ), HasDerivAt g (d z) z
  --> db : ∀ (z : ℝ), d z ^ 2 ≤ 2 * 56e-4;  g0 : ∀ z ≤ 10, g z = 0;  g1 : ∀ z ≥ 25, g z = π / 2
  have Z {e s} (h : ∑ b ∈ range 34, qq e s b=ZZ e s) {r} (l : 10≤r) (k : Fin 68) : Ap e s k r=0 := by
    rw [Ap,sum_congr rfl fun b hb => by rw [HHf (RRp k.2) (RBp hb) (by linarith [(f4.1 k k.2).2,(f5 b (mem_range.1 hb)).2]),mul_one],h]; /-> ⊢ (ZZ e s - ZZ e s) / r = 0 -/ simp
  have A (k r) : Ap 2 1 k r=0 := by rw [Ap,Finset.sum_eq_zero fun b h => by simp [q b (mem_range.1 h)]]; /-> ⊢ (0 - ZZ 2 1) / r = 0 -/ simp [z2]
  have B (k r) : Ap 3 0 k r=0 := by rw [Ap,Finset.sum_eq_zero fun b h => by simp [q b (mem_range.1 h)]]; /-> ⊢ (0 - ZZ 3 0) / r = 0 -/ simp [z3]
  have b := (obE (e := 3) (by omega) (by simp)).shift (zp t-zp (tt 3))
  --> b : OB (fun x => Vx 3 3 (tt 3) (x - (zp t - zp (tt 3)))) (0.2 + de 3) (tr 3)
  rw [dd] at b
  --> b : OB (fun x => Vx 3 3 (tt 3) (x - (zp t - zp (tt 3)))) (0.2 + de 2) (tr 3)
  refine (obE (e := 2) (by omega) le_rfl).ims b (p := fun x => cos (g (x 2))) (q := fun x => sin (g (x 2))) (by fp) (by fp) (by simp) (fun x => ?_) fun x => ?_
  --> x : Space  ⊢ kin (fun x => cos (g (x.ofLp 2))) x + kin (fun x => sin (g (x.ofLp 2))) x ≤ 2 * 56e-4
  · simp only [kin,Dv_comp (smX 2) (gd (x 2)).cos,Dv_comp (smX 2) (gd (x 2)).sin,Dv_X]
    --> ⊢ ∑ x_1, (-sin (g (x.ofLp 2)) * d (x.ofLp 2) * (ee x_1).ofLp 2) ^ 2 + ∑ x_1, (cos (g (x.ofLp 2)) * d (x.ofLp 2) * (ee x_1).ofLp 2) ^ 2 ≤ 2 * 56e-4
    simp [mul_pow,← add_mul,Fin.sum_univ_three]; /-> ⊢ d (x.ofLp 2) ^ 2 ≤ 2 * 56e-4 -/ exact db _
  --> x : Space
  --> ⊢ Vx 2 3 t x = cos (g (x.ofLp 2)) ^ 2 * Vx 2 2 (tt 2) x + sin (g (x.ofLp 2)) ^ 2 * Vx 3 3 (tt 3) (x - (zp t - zp (tt 3)))
  have p (h : 10≤x 2) := Z (s1.trans z1.symm) (r := ‖x‖) (by nlinarith only [h,nsq x,norm_nonneg x,sq_nonneg (x 0),sq_nonneg (x 1)])
  --> p : 10 ≤ x.ofLp 2 → ∀ (k : Fin 68), Ap 2 0 ↑k ‖x‖ = 0
  have q (k : x 2≤25) := Z (s2.trans z4.symm) (r := ‖x-zp t‖) (by nlinarith only [show 10≤t-x 2 by linarith,nsz x t,norm_nonneg (x-zp t),sq_nonneg (x 0),sq_nonneg (x 1)])
  --> q : x.ofLp 2 ≤ 25 → ∀ (k : Fin 68), Ap 3 1 ↑k ‖x - zp t‖ = 0
  simp only [Vx,Vf,A,B,show x-(zp t-zp (tt 3))-zp (tt 3)=x-zp t by abel]
  --> ⊢ ⨆ k, Ap 2 0 ↑k ‖x‖ + Ap 3 1 ↑k ‖x - zp t‖ - 0.6 / RR ↑k = (cos (g (x.ofLp 2)) ^ 2 * ⨆ k, Ap 2 0 ↑k ‖x‖ + 0 - 0.6 / RR ↑k) + sin (g (x.ofLp 2)) ^ 2 * ⨆ k, 0 + Ap 3 1 ↑k ‖x - zp t‖ - 0.6 / RR ↑k
  rcases le_total (x 2) 10 with i|i
  --> i : x.ofLp 2 ≤ 10
  · simp [g0 _ i,q (by linarith)]
  --> i : 10 ≤ x.ofLp 2
  rcases le_total (x 2) 25 with j|j
  --> j : x.ofLp 2 ≤ 25
  · simp [p i,q j,← add_mul]
  --> j : 25 ≤ x.ofLp 2
  · simp [g1 _ j,p i]
end ME
section MF
open Function (update)
notation "Cf" => Fin 22 → Space
instance cfH : (volume : Measure Cf).IsAddHaarMeasure := Measure.pi.isAddHaarMeasure _
lemma upM (i : Fin 22) : MeasurePreserving fun p : Cf×Space => (update p.1 i p.2,p.1 i) := by
  have e := volume_preserving_piFinSuccAbove (fun _ : Fin 22 => Space) i
  --> e : MeasurePreserving (⇑(MeasurableEquiv.piFinSuccAbove (fun x => Space) i)) volume volume
  have d := MeasurePreserving.id (volume : Measure Space)
  --> d : MeasurePreserving id volume volume
  have := (e.symm.prod d).comp (Measure.measurePreserving_swap.comp ((d.prod Measure.measurePreserving_swap).comp ((measurePreserving_prodAssoc volume volume volume).comp (e.prod d))))
  --> this : MeasurePreserving (Prod.map (⇑(MeasurableEquiv.piFinSuccAbove (fun x => Space) i).symm) id ∘ Prod.swap ∘ Prod.map id Prod.swap ∘ ⇑MeasurableEquiv.prodAssoc ∘ Prod.map (⇑(MeasurableEquiv.piFinSuccAbove (fun x => Space) i)) id) (volume.prod volume) (volume.prod volume)
  rw [funext fun p : Cf×Space => show (update p.1 i p.2,p.1 i)=(Fin.insertNth (α := fun _ => Space) i p.2 (i.removeNth p.1),p.1 i) by simp]
  --> ⊢ MeasurePreserving (fun p => (i.insertNth p.2 (i.removeNth p.1), p.1 i)) volume volume
  exact this
lemma slice {F : Cf → ℝ} {w : Fn} {v} (h : HI F v) (k : HI w 1) (i) : HI (fun x : Cf => (∫ y, F (update x i y))*w (x i)) v := by
  have := (h.prod k).mp (upM i)
  --> this : HI (fun x => F (update x.1 i x.2, x.1 i).1 * w (update x.1 i x.2, x.1 i).2) (v * 1)
  exact HI.cg ⟨this.1.integral_prod_left,(integral_prod _ this.1).symm.trans this.2⟩ (fun x => (integral_mul_const _ _).symm) (by simp)
lemma pair {f : Fin 22 → Fn} (h : ∀ k, BI (f k)) {i j} (n : j≠i) : HI (fun x : Cf => (∏ k, f k (x k))/‖x i-x j‖) (Dc (f i) (f j)*∏ k, if k=i ∨ k=j then 1 else ∫ y, f k y) := by
  obtain ⟨j,rfl⟩ := Fin.exists_succAbove_eq n
  --> j : Fin 21;  n : i.succAbove j ≠ i
  --> ⊢ HI (fun x => (∏ k, f k (x k)) / ‖x i - x (i.succAbove j)‖) (Dc (f i) (f (i.succAbove j)) * ∏ k, if k = i ∨ k = i.succAbove j then 1 else ∫ (y : Space), f k y)
  have m := (measurePreserving_prodAssoc volume volume volume).symm.comp (((MeasurePreserving.id volume).prod (volume_preserving_piFinSuccAbove (fun _ : Fin 21 => Space) j)).comp (volume_preserving_piFinSuccAbove (fun _ : Fin 22 => Space) i))
  --> m : MeasurePreserving (⇑MeasurableEquiv.prodAssoc.symm ∘ Prod.map id ⇑(MeasurableEquiv.piFinSuccAbove (fun x => Space) j) ∘ ⇑(MeasurableEquiv.piFinSuccAbove (fun x => Space) i)) volume ((volume.prod volume).prod volume)
  refine ((((h i).d (h (i.succAbove j))).prod (HI.pi fun k : Fin 20 => (h (i.succAbove (j.succAbove k))).i.hi)).mp (e := fun x : Cf => ((x i,x (i.succAbove j)),fun k => x (i.succAbove (j.succAbove k)))) m).cg (fun x => ?_) ?_ <;> rw [Fin.prod_univ_succAbove _ i,Fin.prod_univ_succAbove _ j]
  --> x : Fin 22 → Space  ⊢ (long)
  · rw [norm_sub_rev]; ring
  · simp
lemma sing {f : Fin 22 → Fn} {g : Fn} (h : ∀ k, Integrable (f k)) (I : Integrable g) (i) : HI (fun x : Cf => g (x i)*∏ k ∈ Finset.univ.erase i, f k (x k)) ((∫ y, g y)*∏ k ∈ Finset.univ.erase i, ∫ y, f k y) := by
  refine (HI.pi (f := fun k => if k=i then g else f k) fun k => Integrable.hi (by split_ifs; exacts [I,h k])).cg (fun x => ?_) ?_ <;> rw [← Finset.mul_prod_erase _ _ (Finset.mem_univ i),if_pos rfl] <;> congr 1 <;> exact Finset.prod_congr rfl fun k h => by rw [if_neg (Finset.ne_of_mem_erase h)]
lemma domI {ψ d : Cf → ℝ} (h : Continuous ψ) (c : HasCompactSupport ψ) (I : Integrable fun x : Cf => (∏ k, ga 1 0 (x k))/d x) : Integrable fun x => ψ x^2/d x := by
  have n (x : Cf) : ∏ k, ga 1 0 (x k)≠0 := by unfold ga; /-> ⊢ ∏ k, rexp (-1 * ‖x k - 0‖ ^ 2) ≠ 0 -/ pos
  have k : Continuous fun x => ψ x*(ψ x/∏ k, ga 1 0 (x k)) := h.mul (h.div (by fp) n)
  obtain ⟨C,H⟩ := k.bounded_above_of_compact_support c.mul_right
  --> C : ℝ;  H : ∀ (x : Fin 22 → Space), ‖ψ x * (ψ x / ∏ k, ga 1 0 (x k))‖ ≤ C
  exact (I.bdd_mul k.aestronglyMeasurable (.of_forall H)).cf fun x => by field_simp [n x]
lemma nucI {ψ : Cf → ℝ} (h : Continuous ψ) (c : HasCompactSupport ψ) (i p) : Integrable fun x => ψ x^2/‖x i-p‖ :=
  domI h c ((sing (fun _ => (gaB one_pos 0).i) ((gaB one_pos 0).p p).1 i).1.cf fun x => by rw [← Finset.mul_prod_erase _ _ (Finset.mem_univ i)]; /-> ⊢ (ga 1 0 (x i) * ∏ x_1 ∈ Finset.univ.erase i, ga 1 0 (x x_1)) / ‖x i - p‖ = ga 1 0 (x i) / ‖x i - p‖ * ∏ k ∈ Finset.univ.erase i, ga 1 0 (x k) -/ ring)
def PV (t : ℝ) (x : Cf) := ∑ i, (∑ j ∈ Finset.Iio i, 1/‖x i-x j‖-(12/‖x i-zp 0‖+9/‖x i-zp t‖))+108/t
def dir (i : Fin 22) (k : Fin 3) : Cf := Pi.single i (ee k)
def KE (ψ : Cf → ℝ) (x : Cf) := ∑ i, ∑ k, (1/2)*Dv (dir i k) ψ x^2
lemma PVI {F : Cf → ℝ} {n} {a : Fin 22 → Space → ℝ} {b : Fin 22 → Fin 22 → ℝ} (N : HI F n) (A : ∀ i p, HI (fun x => F x/‖x i-p‖) (a i p)) (B : ∀ i j, j≠i → HI (fun x => F x/‖x i-x j‖) (b i j)) (t) : HI (fun x => PV t x*F x) (∑ i, (∑ j ∈ Finset.Iio i, b i j-(12*a i (zp 0)+9*a i (zp t)))+108/t*n) :=
  ((HI.all fun i => (HI.sum _ fun j h => B i j (Finset.mem_Iio.1 h).ne).sub (((A i _).mul _).add ((A i _).mul _))).add (N.mul _)).cf fun x => by
    --> ⊢ PV t x * F x = ∑ i, (∑ i_1 < i, F x / ‖x i - x i_1‖ - (12 * (F x / ‖x i - zp 0‖) + 9 * (F x / ‖x i - zp t‖))) + 108 / t * F x
    rw [PV,add_mul,sum_mul]; congr 1; sc i h; simp only [div_eq_mul_inv,← mul_sum]; /-> i : Fin 22;  h : i ∈ Finset.univ  ⊢ (1 * ∑ i_1 < i, ‖x i - x i_1‖⁻¹ - (12 * ‖x i - zp 0‖⁻¹ + 9 * ‖x i - zp t‖⁻¹)) * F x = F x * ∑ i_1 < i, ‖x i - x i_1‖⁻¹ - (12 * (F x * ‖x i - zp 0‖⁻¹) + 9 * (F x * ‖x i - zp t‖⁻¹)) -/ ring
structure Te (ψ : Cf → ℝ) : Prop where
  s : Sm ψ
  c : HasCompactSupport ψ
  p : Pauli 11 ψ
lemma Te.n {ψ} (h : Te ψ) : Integrable fun x => ψ x^2 := cint h.c _ (h.s.continuous.pow 2) (by simp +contextual)
lemma Te.d {ψ} (h : Te ψ) (v) : Integrable fun x => Dv v ψ x^2 := cint h.c _ ((ctD h.s).pow 2) (by simp +contextual)
lemma Te.k {ψ} (h : Te ψ) : Integrable (KE ψ) := (HI.all fun _ => HI.all fun _ => (h.d _).hi.mul _).1
lemma Te.v {ψ} (h : Te ψ) (t) : Integrable fun x => PV t x*ψ x^2 := (PVI h.n.hi (fun i p => (nucI h.s.continuous h.c i p).hi) (fun _ _ n => (domI h.s.continuous h.c (pair (fun _ => gaB one_pos 0) n).1).hi) t).1
def LB (t L : ℝ) := ∀ ψ, Te ψ → L*(∫ x, ψ x^2) ≤ (∫ x, KE ψ x)+∫ x, PV t x*ψ x^2
def CC {α} [TopologicalSpace α] (f : α → ℝ) := Continuous f ∧ HasCompactSupport f
lemma CC.l {F : Cf → ℝ} (h : CC F) : L2 F := h.1.memLp_of_hasCompactSupport h.2
def Pj (f : Fn) (i : Fin 22) (F : Cf → ℝ) (x : Cf) := f (x i)*ip f fun y => F (update x i y)
lemma PjC {f F} (a : CC f) (b : CC F) (i) : CC (Pj f i F) := by
  have := a.1; have := b.1
  --> this✝ : Continuous f;  this : Continuous F
  refine ⟨(a.1.comp (continuous_apply i)).mul (continuousOn_univ.1 (continuousOn_integral_of_compact_support a.2 (Continuous.continuousOn (by unfold Function.uncurry; fp)) fun x y _ h => by simp [image_eq_zero_of_notMem_tsupport h])),.intro ((IsCompact.prod b.2 a.2).image (continuous_update i)) fun x h => ?_⟩
  --> x : Fin 22 → Space;  h : x ∉ (fun f => update f.1 i f.2) '' tsupport F ×ˢ tsupport f
  --> ⊢ Pj f i F x = 0
  contrapose! h
  --> h : Pj f i F x ≠ 0  ⊢ x ∈ (fun f => update f.1 i f.2) '' tsupport F ×ˢ tsupport f
  obtain ⟨p,q⟩ := mul_ne_zero_iff.1 h
  --> p : f (x i) ≠ 0;  q : (ip f fun y => F (update x i y)) ≠ 0
  obtain ⟨y,q⟩ : ∃ y, F (update x i y)≠0 := by contrapose! q; /-> q : ∀ (y : Space), F (update x i y) = 0  ⊢ (ip f fun y => F (update x i y)) = 0 -/ simp [ip,q]
  exact ⟨(update x i y,x i),⟨subset_tsupport _ q,subset_tsupport _ p⟩,by simp⟩
lemma cs2 {α β} [TopologicalSpace α] [TopologicalSpace β] [T2Space α] [T2Space β] {f : α → ℝ} {g : β → ℝ} (a : CC f) (b : CC g) (h : α×β → ℝ) (c : Continuous h) : CC fun p : α×β => f p.1*(g p.2*h p) :=
  ⟨a.1.fst'.mul (b.1.snd'.mul c),.intro (IsCompact.prod a.2 b.2) fun p k => by rcases not_and_or.1 k with k|k <;> simp [image_eq_zero_of_notMem_tsupport k]⟩
lemma PjA {f F G} (a : CC f) (b : CC F) (c : CC G) (i) : ip F (Pj f i G)=ip G (Pj f i F) := by
  have K {F G} (b : CC F) (c : CC G) : HI (fun p : Cf×Space => F p.1*(f p.2*(G (update p.1 i p.2)*f (p.1 i)))) (ip F (Pj f i G)) := by
    have k := cs2 b a (fun p => G (update p.1 i p.2)*f (p.1 i)) (by have := a.1; have := c.1; /-> this✝ : Continuous f;  this : Continuous G  ⊢ Continuous fun p => G (update p.1 i p.2) * f (p.1 i) -/ fp)
    --> k : CC fun p => F p.1 * (f p.2 * (G (update p.1 i p.2) * f (p.1 i)))
    have I := k.1.integrable_of_hasCompactSupport (μ := volume.prod volume) k.2
    --> I : Integrable (fun p => F p.1 * (f p.2 * (G (update p.1 i p.2) * f (p.1 i)))) (volume.prod volume)
    refine ⟨I,(integral_prod _ I).trans ?_⟩
    --> ⊢ ∫ (x : Fin 22 → Space) (y : Space), F (x, y).1 * (f (x, y).2 * (G (update (x, y).1 i (x, y).2) * f ((x, y).1 i))) = ip F (Pj f i G)
    simp only [ip,Pj,← integral_const_mul]; ic x; ic y; /-> x : Fin 22 → Space;  y : Space  ⊢ F x * (f y * (G (update x i y) * f (x i))) = F x * (f (x i) * (f y * G (update x i y))) -/ ring
  exact ((K b c).mp (upM i)).eq (K c b) fun p => by simp; /-> p : (Fin 22 → Space) × Space  ⊢ F (update p.1 i p.2) * (f (p.1 i) * (G p.1 * f p.2)) = G p.1 * (f p.2 * (F (update p.1 i p.2) * f (p.1 i))) -/ ring
lemma pauli {f ψ} (a : CC f) (h : Te ψ) : ∑ i, ip ψ (Pj f i ψ) ≤ 2*ip f f*∫ x, ψ x^2 := by
  have b : CC ψ := ⟨h.s.continuous,h.c⟩
  have := b.1
  --> this : Continuous ψ
  have P := PjC a b
  --> P : ∀ (i : Fin 22), CC (Pj f i ψ)
  have O (i j : Fin 22) (s : i.1<11 ↔ j.1<11) : ip (Pj f i ψ) (Pj f j ψ)=if i=j then ip f f*ip ψ (Pj f i ψ) else 0 := by
    rw [PjA a (P i) b]; split_ifs with n
    --> n : i = j  ⊢ ip ψ (Pj f j (Pj f i ψ)) = ip f f * ip ψ (Pj f i ψ)
    · subst n; rw [ip,ip.eq_1 ψ,← integral_const_mul]; ic x
      --> s : ↑i < 11 ↔ ↑i < 11;  x : Fin 22 → Space  ⊢ ψ x * Pj f i (Pj f i ψ) x = ip f f * (ψ x * Pj f i ψ x)
      simp only [Pj,ip,Function.update_self,Function.update_idem,← mul_assoc,integral_mul_const]; /-> ⊢ (ψ x * f (x i) * ∫ (a : Space), f a * f a) * ∫ (x_1 : Space), f x_1 * ψ (update x i x_1) = (∫ (x : Space), f x * f x) * ψ x * f (x i) * ∫ (x_1 : Space), f x_1 * ψ (update x i x_1) -/ ring
    --> n : ¬i = j  ⊢ ip ψ (Pj f j (Pj f i ψ)) = 0
    suffices ∀ x, Pj f j (Pj f i ψ) x=0 by simp [ip,this]
    intro x
    --> x : Fin 22 → Space
    have k := cs2 a a (fun p => ψ (update (update x j p.1) i p.2)) (by fp)
    --> k : CC fun p => f p.1 * (f p.2 * ψ (update (update x j p.1) i p.2))
    have S := integral_integral_swap_of_hasCompactSupport (μ := volume) (ν := volume) (f := fun y z => f y*(f z*ψ (update (update x j y) i z))) k.1 k.2
    --> S : ∫ (x_1 : Space) (y : Space), f x_1 * (f y * ψ (update (update x j x_1) i y)) = ∫ (y : Space) (x_1 : Space), f x_1 * (f y * ψ (update (update x j x_1) i y))
    have e (y z) : f y*(f z*ψ (update (update x j y) i z))= -(f z*(f y*ψ (update (update x j z) i y))) := by
      rw [show update (update x j y) i z=update (update x j z) i y ∘ Equiv.swap i j by funext k; simp only [Function.comp,Function.update_apply,Equiv.swap_apply_def]; grind,h.p i j n s]; /-> ⊢ f y * (f z * -ψ (update (update x j z) i y)) = -(f z * (f y * ψ (update (update x j z) i y))) -/ ring
    conv_rhs at S => enter [2,z,2,y]; rw [e]
    --> S : … = ∫ (z : Space) (y : Space), -(f z * (f y * ψ (update (update x j z) i y)))
    simp only [integral_neg,integral_const_mul] at S
    --> S : ∫ (x_1 : Space), f x_1 * ∫ (a : Space), f a * ψ (update (update x j x_1) i a) = -∫ (x_1 : Space), f x_1 * ∫ (a : Space), f a * ψ (update (update x j x_1) i a)
    simp only [Pj,ip,Function.update_of_ne n,mul_left_comm _ (f (x i)),integral_const_mul]
    --> ⊢ f (x i) * (f (x j) * ∫ (a : Space), f a * ∫ (x_1 : Space), f x_1 * ψ (update (update x j a) i x_1)) = 0
    rw [self_eq_neg.1 S]; /-> ⊢ f (x i) * (f (x j) * 0) = 0 -/ simp
  have K (s : Finset (Fin 22)) (k : ∀ i ∈ s, ∀ j ∈ s, (i.1<11 ↔ j.1<11)) : ∑ i ∈ s, ip ψ (Pj f i ψ) ≤ ip f f*∫ x, ψ x^2 := by
    have Q := HI.sum s fun i _ => HI.sum s fun j _ => hip (P i).l (P j).l
    --> Q : HI (fun x => ∑ i ∈ s, ∑ i_1 ∈ s, Pj f i ψ x * Pj f i_1 ψ x) (∑ i ∈ s, ∑ i_1 ∈ s, ip (Pj f i ψ) (Pj f i_1 ψ))
    rw [sum_congr rfl fun i p => by rw [sum_congr rfl fun j q => O i j (k i p j q),Finset.sum_ite_eq,if_pos p],← mul_sum] at Q
    --> Q : HI (fun x => ∑ i ∈ s, ∑ i_1 ∈ s, Pj f i ψ x * Pj f i_1 ψ x) (ip f f * ∑ i ∈ s, ip ψ (Pj f i ψ))
    have R := HI.sum s fun i _ => hip b.l (P i).l
    --> R : HI (fun x => ∑ i ∈ s, ψ x * Pj f i ψ x) (∑ i ∈ s, ip ψ (Pj f i ψ))
    simp only [← mul_sum,← sum_mul] at Q R
    --> Q : HI (fun x => (∑ i ∈ s, Pj f i ψ x) * ∑ i ∈ s, Pj f i ψ x) (ip f f * ∑ i ∈ s, ip ψ (Pj f i ψ))
    --> R : HI (fun x => ψ x * ∑ i ∈ s, Pj f i ψ x) (∑ i ∈ s, ip ψ (Pj f i ψ))
    generalize ∑ i ∈ s, ip ψ (Pj f i ψ)=N at *
    --> N : ℝ;  Q : HI (fun x => (∑ i ∈ s, Pj f i ψ x) * ∑ i ∈ s, Pj f i ψ x) (ip f f * N)
    --> R : HI (fun x => ψ x * ∑ i ∈ s, Pj f i ψ x) N  ⊢ N ≤ ip f f * ∫ (x : Fin 22 → Space), ψ x ^ 2
    have := discrim_le_zero (a := ∫ x, ψ x^2) (b := 2*N) (c := ip f f*N) fun l => by
      --> l : ℝ  ⊢ 0 ≤ (∫ (x : Fin 22 → Space), ψ x ^ 2) * (l * l) + 2 * N * l + ip f f * N
      linarith [(((h.n.hi.mul (l*l)).add (R.mul (2*l))).add Q).nn fun x => by linarith [sq_nonneg (l*ψ x+∑ i ∈ s, Pj f i ψ x)]]
    --> this : discrim (∫ (x : Fin 22 → Space), ψ x ^ 2) (2 * N) (ip f f * N) ≤ 0
    have z : 0 ≤ ip f f*∫ x, ψ x^2 := mul_nonneg (integral_nonneg fun _ => mul_self_nonneg _) (by pos)
    rw [discrim] at this; /-> this : (2 * N) ^ 2 - (4 * ∫ (x : Fin 22 → Space), ψ x ^ 2) * (ip f f * N) ≤ 0 -/ nlinarith only [this,z]
  rw [← Finset.sum_filter_add_sum_filter_not _ fun i : Fin 22 => i.1<11]
  --> ⊢ ∑ x with ↑x < 11, ip ψ (Pj f x ψ) + ∑ x with ¬↑x < 11, ip ψ (Pj f x ψ) ≤ …
  linarith [K {i | i.1<11} (by simp +contextual),K {i | ¬ i.1<11} (by simp only [Finset.mem_filter]; /-> ⊢ ∀ (i : Fin 22), i ∈ Finset.univ ∧ ¬↑i < 11 → ∀ (j : Fin 22), j ∈ Finset.univ ∧ ¬↑j < 11 → (↑i < 11 ↔ ↑j < 11) -/ tauto)]
lemma pauli2 {f w : Fn} {ψ} (c : Continuous f) (l : L2 f) (h : Te ψ) (W : HI w 1) : ∃ v ≤ 2*ip f f*∫ x, ψ x^2, HI (fun x : Cf => ∑ i, (ip f fun y => ψ (update x i y))^2*w (x i)) v := by
  obtain ⟨R,R0,H⟩ := h.c.exists_pos_le_norm
  --> R : ℝ;  R0 : 0 < R;  H : ∀ (x : Fin 22 → Space), R ≤ ‖x‖ → ψ x = 0
  let b : ContDiffBump (0:Space) := ⟨R,R+1,R0,by simp⟩
  let g x := b x*f x
  have a : CC g := ⟨b.continuous.mul c,b.hasCompactSupport.mul_right⟩
  have p : CC ψ := ⟨h.s.continuous,h.c⟩
  have L : L2 g := a.1.memLp_of_hasCompactSupport a.2
  refine ⟨_,(pauli a h).trans ?_,HI.all fun i => (slice (hip p.l (PjC a p i).l) W i).cf fun x => ?_⟩
  --> ⊢ 2 * ip g g * ∫ (x : Fin 22 → Space), ψ x ^ 2 ≤ 2 * ip f f * ∫ (x : Fin 22 → Space), ψ x ^ 2
  · gcongr; /-> ⊢ ip g g ≤ ip f f -/ exact (hip L L).le (hip l l) fun x => by simp only [g]; /-> x : Space  ⊢ ↑b x * f x * (↑b x * f x) ≤ f x * f x -/ nlinarith only [sq_nonneg (f x),pow_le_one₀ (n := 2) b.nonneg (b.le_one (x := x))]
  --> i : Fin 22;  x : Fin 22 → Space
  --> ⊢ … = (∫ (y : Space), ψ (update x i y) * Pj g i ψ (update x i y)) * w (x i)
  have : (ip f fun y => ψ (update x i y))=ip g fun y => ψ (update x i y) := by
    unfold ip; ic y
    --> y : Space  ⊢ f y * ψ (update x i y) = g y * ψ (update x i y)
    rcases le_total R ‖y‖ with k|k
    --> k : R ≤ ‖y‖
    · simp [H (update x i y) (k.trans (by simpa using norm_le_pi_norm (update x i y) i))]
    --> k : ‖y‖ ≤ R
    · simp [g,b.one_of_mem_closedBall (x := y) (by simpa)]
  simp only [this,Pj,Function.update_self,Function.update_idem,← mul_assoc,integral_mul_const,sq]
  --> ⊢ ((ip g fun y => ψ (update x i y)) * ip g fun y => ψ (update x i y)) * w (x i) = ((∫ (a : Space), ψ (update x i a) * g a) * ip g fun y => ψ (update x i y)) * w (x i)
  rw [← ip,ipc _ g]
lemma Dup {ψ : Cf → ℝ} (h : Sm ψ) (x i k y) : Dv (ee k) (fun y => ψ (update x i y)) y=Dv (dir i k) ψ (update x i y) := by
  refine (congrArg (· (ee k)) ((h.df _).hasFDerivAt.comp y (hasFDerivAt_update x y)).fderiv).trans (congrArg (fderiv ℝ ψ _) ?_)
  --> ⊢ ↑(ContinuousLinearMap.pi (Pi.single i (ContinuousLinearMap.id ℝ Space))) (ee k) = dir i k
  funext j; by_cases e : j=i
  --> j : Fin 22;  e : j = i
  --> ⊢ ↑(ContinuousLinearMap.pi (Pi.single i (ContinuousLinearMap.id ℝ Space))) (ee k) j = dir i k j
  · subst e; /-> ⊢ ↑(ContinuousLinearMap.pi (Pi.single j (ContinuousLinearMap.id ℝ Space))) (ee k) j = dir j k j -/ simp [dir]
  --> j : Fin 22;  e : ¬j = i
  --> ⊢ ↑(ContinuousLinearMap.pi (Pi.single i (ContinuousLinearMap.id ℝ Space))) (ee k) j = dir i k j
  · simp [dir,e]
lemma aeP {i j : Fin 22} (n : i≠j) : ∀ᵐ x : Cf, 0<‖x i-x j‖ := …  -- left out, as it's much like another proof
lemma LB.scale {s L t ψ} (H : LB s L) (s0 : 0<s) (t0 : 0<t) (h : Te ψ) : s^2*L*(∫ x, ψ x^2) ≤ t^2*(∫ x, KE ψ x)+s*t*∫ x, PV t x*ψ x^2 := by
  obtain ⟨c,c0,rfl⟩ : ∃ c, 0<c ∧ t=c*s := ⟨t/s,by pos,by field_simp⟩
  --> ⊢ … ≤ ((c * s) ^ 2 * ∫ (x : Fin 22 → Space), KE ψ x) + s * (c * s) * ∫ (x : Fin 22 → Space), PV (c * s) x * ψ x ^ 2
  have k := H (fun x => ψ (c • x)) ⟨h.s.comp (by fp),h.c.comp_smul c0.ne',fun i j a b x => h.p i j a b (c • x)⟩
  --> k : L * ∫ (x : Fin 22 → Space), ψ (c • x) ^ 2 ≤ (∫ (x : Fin 22 → Space), KE (fun x => ψ (c • x)) x) + ∫ (x : Fin 22 → Space), PV s x * ψ (c • x) ^ 2
  have a (x) : KE (fun x => ψ (c • x)) x=c^2*KE ψ (c • x) := by simp only [KE,Dv_scale,mul_sum]; sc i h; sc j h; /-> i : Fin 22;  h✝ : i ∈ Finset.univ;  j : Fin 3;  h : j ∈ Finset.univ  ⊢ 1 / 2 * (c * Dv (dir i j) ψ (c • x)) ^ 2 = c ^ 2 * (1 / 2 * Dv (dir i j) ψ (c • x) ^ 2) -/ ring
  have b (x) : PV s x=c*PV (c*s) (c • x) := by
    have : zp (c*s)=c • zp s := by ext i; /-> i : Fin 3  ⊢ (zp (c * s)).ofLp i = (c • zp s).ofLp i -/ fin_cases i <;> simp [zp]
    have e (a b : ℝ) : c*(a/(c*b))=a/b := by field_simp
    simp only [PV,this,zp0,sub_zero,Pi.smul_apply,← smul_sub,norm_smul,norm_of_nonneg c0.le,mul_add,mul_sum,mul_sub,e]
  simp only [a,b,mul_assoc,integral_const_mul] at k
  --> k : … ≤ (c ^ 2 * ∫ (a : Fin 22 → Space), KE ψ (c • a)) + c * ∫ (a : Fin 22 → Space), PV (c * s) (c • a) * ψ (c • a) ^ 2
  rw [Measure.integral_comp_smul volume (fun x => ψ x^2),Measure.integral_comp_smul volume (KE ψ),Measure.integral_comp_smul volume (fun x => PV (c*s) x*ψ x^2)] at k
  --> k : L * |(c ^ Module.finrank ℝ (Fin 22 → Space))⁻¹| • ∫ (x : Fin 22 → Space), ψ x ^ 2 ≤ (c ^ 2 * |(c ^ Module.finrank ℝ (Fin 22 → Space))⁻¹| • ∫ (x : Fin 22 → Space), KE ψ x) + c * |(c ^ Module.finrank ℝ (Fin 22 → Space))⁻¹| • ∫ (x : Fin 22 → Space), PV (c * s) x * ψ x ^ 2
  generalize Module.finrank ℝ Cf=n at k
  --> n : ℕ
  --> k : L * |(c ^ n)⁻¹| • ∫ (x : Fin 22 → Space), ψ x ^ 2 ≤ (c ^ 2 * |(c ^ n)⁻¹| • ∫ (x : Fin 22 → Space), KE ψ x) + c * |(c ^ n)⁻¹| • …
  apply le_of_mul_le_mul_left _ (show 0 < |(c^n)⁻¹| by pos)
  --> ⊢ |(c ^ n)⁻¹| * (s ^ 2 * L * ∫ (x : Fin 22 → Space), ψ x ^ 2) ≤ |(c ^ n)⁻¹| * (… + …)
  simp only [smul_eq_mul] at k; /-> k : L * (|(c ^ n)⁻¹| * ∫ (x : Fin 22 → Space), ψ x ^ 2) ≤ c ^ 2 * (|(c ^ n)⁻¹| * ∫ (x : Fin 22 → Space), KE ψ x) + c * (|(c ^ n)⁻¹| * …) -/ linear_combination s^2*k
lemma LB.ext {t L} {ψ : Cf → ℝ} (H : LB t L) (s : Sm ψ) (p : Pauli 11 ψ) (N : Integrable fun x => ψ x^2) (D : ∀ i k, Integrable fun x => Dv (dir i k) ψ x^2) (V : Integrable fun x => PV t x*ψ x^2) : L*(∫ x, ψ x^2) ≤ ∑ i, ∑ k, (1/2)*(∫ x, Dv (dir i k) ψ x^2)+∫ x, PV t x*ψ x^2 := by
  obtain ⟨χ,cs,cc,c1,cp⟩ : ∃ χ : Cf → ℝ, Sm χ ∧ HasCompactSupport χ ∧ χ 0=1 ∧ ∀ x (e : Equiv.Perm (Fin 22)), χ (x ∘ e)=χ x := by
    let b : ContDiffBump (0:Space) := ⟨1,2,by simp,by simp⟩
    refine ⟨fun x => ∏ i, b (x i),contDiff_prod fun i _ => b.contDiff.comp (by fp),.intro (isCompact_univ_pi fun _ => b.hasCompactSupport) fun x h => ?_,by simp [b.one_of_mem_closedBall (x := 0) (by simp [b])],fun x e => Equiv.prod_comp e fun i => b (x i)⟩
    --> x : Fin 22 → Space;  h : x ∉ Set.univ.pi fun x => tsupport ↑b  ⊢ ∏ i, ↑b (x i) = 0
    obtain ⟨i,h⟩ := not_forall.1 (mt Set.mem_univ_pi.2 h)
    --> i : Fin 22;  h : x i ∉ tsupport ↑b
    exact Finset.prod_eq_zero (Finset.mem_univ i) (image_eq_zero_of_notMem_tsupport h)
  let Q (F : ℝ → Cf → ℝ) := ∃ g : ℝ → ℝ, Continuous g ∧ ∀ e, HI (F e) (g e)
  have K {f g F : Cf → ℝ} (a : CC f) (b : CC g) (I : Integrable F) : Q fun e x => f (e • x)*g (e • x)*F x := by
    have c : Continuous fun x => f x*g x := a.1.mul b.1
    obtain ⟨C,k⟩ := c.bounded_above_of_compact_support a.2.mul_right
    --> C : ℝ;  k : ∀ (x : Fin 22 → Space), ‖f x * g x‖ ≤ C
    have J (e : ℝ) := I.bdd_mul (f := fun x => f (e • x)*g (e • x)) (c.comp (continuous_const_smul e)).aestronglyMeasurable (.of_forall fun x => k _)
    --> J : ∀ (e : ℝ), Integrable (fun x => f (e • x) * g (e • x) * F x) volume
    exact ⟨_,continuous_of_dominated (fun e => (J e).1) (fun e => .of_forall fun x => norm_mul_le_of_le (k _) le_rfl) (I.norm.const_mul C) (.of_forall fun x => by have := a.1; have := b.1; fp),fun e => (J e).hi⟩
  have C : CC χ := ⟨cs.continuous,cc⟩
  have X (i k) : Q fun e x => Dv (dir i k) (fun x => χ (e • x)*ψ x) x^2 := by
    have d : CC (Dv (dir i k) χ) := ⟨ctD cs,csD cc⟩
    obtain ⟨u,_,a⟩ := K d d N
    --> u : ℝ → ℝ;  left✝ : Continuous u
    --> a : ∀ (e : ℝ), HI ((fun e x => Dv (dir i k) χ (e • x) * Dv (dir i k) χ (e • x) * ψ x ^ 2) e) (u e)
    obtain ⟨v,_,b⟩ := K d C (hip ((memLp_two_iff_integrable_sq s.continuous.aestronglyMeasurable).2 N) ((memLp_two_iff_integrable_sq (ctD s).aestronglyMeasurable).2 (D i k))).1
    --> v : ℝ → ℝ;  left✝ : Continuous v
    --> b : ∀ (e : ℝ), HI ((fun e x => Dv (dir i k) χ (e • x) * χ (e • x) * (ψ x * Dv (dir i k) ψ x)) e) (v e)
    obtain ⟨w,_,c⟩ := K C C (D i k)
    --> w : ℝ → ℝ;  left✝ : Continuous w
    --> c : ∀ (e : ℝ), HI ((fun e x => χ (e • x) * χ (e • x) * Dv (dir i k) ψ x ^ 2) e) (w e)
    exact ⟨fun e => e^2*u e+2*e*v e+w e,by fp,fun e => ((((a e).mul _).add ((b e).mul _)).add (c e)).cf fun x => by beta_reduce; rw [Dv_mul (by fp) s,Dv_scale]; /-> e : ℝ;  x : Fin 22 → Space  ⊢ (e * Dv (dir i k) χ (e • x) * ψ x + χ (e • x) * Dv (dir i k) ψ x) ^ 2 = e ^ 2 * (Dv (dir i k) χ (e • x) * Dv (dir i k) χ (e • x) * ψ x ^ 2) + 2 * e * (Dv (dir i k) χ (e • x) * χ (e • x) * (ψ x * Dv (dir i k) ψ x)) + χ (e • x) * χ (e • x) * Dv (dir i k) ψ x ^ 2 -/ ring⟩
  choose d dc hd using X
  --> d : Fin 22 → Fin 3 → ℝ → ℝ;  dc : ∀ (i : Fin 22) (k : Fin 3), Continuous (d i k)
  --> hd : ∀ (i : Fin 22) (k : Fin 3) (e : ℝ), HI ((fun e x => Dv (dir i k) (fun x => χ (e • x) * ψ x) x ^ 2) e) (d i k e)
  obtain ⟨n,_,hn⟩ := K C C N
  --> n : ℝ → ℝ;  left✝ : Continuous n
  --> hn : ∀ (e : ℝ), HI ((fun e x => χ (e • x) * χ (e • x) * ψ x ^ 2) e) (n e)
  obtain ⟨v,_,hv⟩ := K C C V
  --> v : ℝ → ℝ;  left✝ : Continuous v
  --> hv : ∀ (e : ℝ), HI ((fun e x => χ (e • x) * χ (e • x) * (PV t x * ψ x ^ 2)) e) (v e)
  have : L*n 0 ≤ ∑ i, ∑ k, (1/2)*d i k 0+v 0 := by
    refine le_on_closure (s := {0}ᶜ) (f := fun e => L*n e) (g := fun e => ∑ i, ∑ k, (1/2)*d i k e+v e) (fun e h => ?_) (Continuous.continuousOn (by fp)) (Continuous.continuousOn (by fp)) (x := 0) (by simp)
    --> e : ℝ;  h : e ∈ {0}ᶜ  ⊢ L * n e ≤ ∑ i, ∑ k, 1 / 2 * d i k e + v e
    refine le_of_eq_of_le ?_ ((H (fun x => χ (e • x)*ψ x) ⟨by fp,(cc.comp_smul h).mul_right,fun i j a b x => by beta_reduce; rw [p i j a b,← cp (e • x) (.swap i j),mul_neg]; rfl⟩).trans_eq ?_)
    --> ⊢ L * n e = L * ∫ (x : Fin 22 → Space), (χ (e • x) * ψ x) ^ 2
    · exact congrArg _ ((hn e).cf fun x => by ring).2.symm
    --> ⊢ (∫ (x : Fin 22 → Space), KE (fun x => χ (e • x) * ψ x) x) + ∫ (x : Fin 22 → Space), PV t x * (χ (e • x) * ψ x) ^ 2 = ∑ i, ∑ k, 1 / 2 * d i k e + v e
    · exact congrArg₂ _ (HI.all fun i => HI.all fun k => (hd i k e).mul _).2 ((hv e).cf fun x => by ring).2
  simpa only [← (hn 0).2,← (hv 0).2,← (hd _ _ 0).2,zero_smul,c1,one_mul] using this
end MF
section MG
open Finset (univ)
abbrev Pm := Equiv.Perm (Fin 22)
abbrev ss (i j : Fin 22) := (i.1<11 ↔ j.1<11)
lemma exG : ∃ G : Finset Pm, ∀ σ, σ ∈ G ↔ ∀ i, ss (σ i) i := ⟨(Set.toFinite {σ : Pm | ∀ i, ss (σ i) i}).toFinset,fun _ => Set.Finite.mem_toFinset _⟩
def sn (σ : Pm) : ℝ := (σ.sign : ℤ)
lemma sn2 (σ) : sn σ*sn σ=1 := by rcases Int.units_eq_one_or σ.sign with h|h <;> simp [sn,h]
lemma sns (σ) {i j : Fin 22} (h : i≠j) : sn (σ*.swap i j)=-sn σ := by simp [sn,h]
def E2 (φ : Fin 22 → Fn) (a b) := Dc (fun x => φ a x*φ a x) (fun x => φ b x*φ b x)-if ss a b then Dc (fun x => φ a x*φ b x) (fun x => φ b x*φ a x) else 0
def E1 (t : ℝ) (f : Fn) := (1/2)*∑ k, ip (Dv (ee k) f) (Dv (ee k) f)-(12*pot (fun x => f x*f x) (zp 0)+9*pot (fun x => f x*f x) (zp t))
lemma slater {t L} (H : LB t L) (φ : Fin 22 → Fn) (S : ∀ a, Sm (φ a)) (B : ∀ a, BI (φ a)) (D : ∀ k a b, Integrable fun x => Dv (ee k) (φ a) x*Dv (ee k) (φ b) x) (O : ∀ a b, ss a b → ∫ x, φ a x*φ b x=if a=b then 1 else 0) : L ≤ ∑ a, E1 t (φ a)+(∑ a, ∑ b, E2 φ a b)/2+108/t := by
  obtain ⟨G,hG⟩ := exG
  --> G : Finset Pm;  hG : ∀ (σ : Pm), σ ∈ G ↔ ∀ (i : Fin 22), ss (σ i) i
  have Gs {σ} (h : σ ∈ G) (i j) : σ*Equiv.swap i j ∈ G ↔ ss i j := by
    simp only [hG,Equiv.Perm.mul_apply,ss] at h ⊢; simp only [h]
    --> h : ∀ (i : Fin 22), ↑(σ i) < 11 ↔ ↑i < 11
    --> ⊢ (∀ (i_1 : Fin 22), ↑((Equiv.swap i j) i_1) < 11 ↔ ↑i_1 < 11) ↔ (↑i < 11 ↔ ↑j < 11)
    exact ⟨fun k => by simpa using k j,fun s k => by rw [Equiv.swap_apply_def]; /-> s : ↑i < 11 ↔ ↑j < 11;  k : Fin 22  ⊢ ↑(if k = i then j else if k = j then i else k) < 11 ↔ ↑k < 11 -/ split_ifs <;> subst_vars <;> tauto⟩
  have O' {σ τ} (a : σ ∈ G) (b : τ ∈ G) (k) := O (σ k) (τ k) (((hG _).1 a k).trans ((hG _).1 b k).symm)
  --> O' : ∀ {σ τ : Pm}, σ ∈ G → τ ∈ G → ∀ (k : Fin 22), ∫ (x : Space), φ (σ k) x * φ (τ k) x = if σ k = τ k then 1 else 0
  let ψ (x : Cf) := ∑ σ ∈ G, sn σ*∏ k, φ (σ k) (x k)
  let Sl (i) (u : Fin 22 → Fn) (x : Cf) := ∑ σ ∈ G, sn σ*(u (σ i) (x i)*∏ k ∈ univ.erase i, φ (σ k) (x k))
  have e (i x) : ψ x=Sl i φ x := by sc σ h; /-> σ : Pm;  h : σ ∈ G  ⊢ sn σ * ∏ k, φ (σ k) (x k) = sn σ * (φ (σ i) (x i) * ∏ k ∈ univ.erase i, φ (σ k) (x k)) -/ rw [← Finset.mul_prod_erase _ _ (Finset.mem_univ i)]
  have sm : Sm ψ := ContDiff.sum fun σ _ => contDiff_const.mul (contDiff_prod fun k _ => (S _).comp (by fp))
  have pa : Pauli 11 ψ := fun i j n s x => by
    --> i j : Fin 22;  n : i ≠ j;  s : ↑i < 11 ↔ ↑j < 11;  x : Fin 22 → Space
    --> ⊢ ψ (x ∘ ⇑(Equiv.swap i j)) = -ψ x
    simp only [ψ,← Finset.sum_neg_distrib]
    --> ⊢ ∑ σ ∈ G, sn σ * ∏ k, φ (σ k) ((x ∘ ⇑(Equiv.swap i j)) k) = ∑ x_1 ∈ G, -(sn x_1 * ∏ k, φ (x_1 k) (x k))
    refine Finset.sum_nbij' (·*Equiv.swap i j) (·*Equiv.swap i j) (fun σ h => (Gs h _ _).2 s) (fun σ h => (Gs h _ _).2 s) (fun _ _ => Equiv.mul_swap_mul_self _ _ _) (fun _ _ => Equiv.mul_swap_mul_self _ _ _) fun σ h => ?_
    --> σ : Pm;  h : σ ∈ G  ⊢ … = -(sn (σ * Equiv.swap i j) * ∏ k, φ ((σ * Equiv.swap i j) k) (x k))
    rw [sns _ n,← Equiv.prod_comp (Equiv.swap i j)]; /-> ⊢ sn σ * ∏ i_1, φ (σ ((Equiv.swap i j) i_1)) ((x ∘ ⇑(Equiv.swap i j)) ((Equiv.swap i j) i_1)) = -(-sn σ * …) -/ simp
  have K (i) (u : Fin 22 → Fn) (w : Fn) (I : ∀ a b, Integrable fun x => u a x*u b x/w x) : HI (fun x => Sl i u x^2/w (x i)) (∑ σ ∈ G, ∫ x, u (σ i) x*u (σ i) x/w x) := by
    refine (HI.sum G fun σ _ => HI.sum G fun τ _ => (sing (fun k => ((B (σ k)).mul (B (τ k))).i) (I (σ i) (τ i)) i).mul (sn σ*sn τ)).cg (fun x => ?_) ?_
    --> x : Fin 22 → Space
    --> ⊢ Sl i u x ^ 2 / w (x i) = ∑ i_1 ∈ G, ∑ i_2 ∈ G, sn i_1 * sn i_2 * (u (i_1 i) (x i) * u (i_2 i) (x i) / w (x i) * ∏ k ∈ univ.erase i, φ (i_1 k) (x k) * φ (i_2 k) (x k))
    · simp only [Sl,sq,Finset.sum_mul_sum,Finset.sum_div,Finset.prod_mul_distrib]; sc σ h; sc τ h; /-> σ : Pm;  h✝ : σ ∈ G;  τ : Pm;  h : τ ∈ G  ⊢ sn σ * (u (σ i) (x i) * ∏ k ∈ univ.erase i, φ (σ k) (x k)) * (sn τ * (u (τ i) (x i) * ∏ k ∈ univ.erase i, φ (τ k) (x k))) / w (x i) = sn σ * sn τ * (u (σ i) (x i) * u (τ i) (x i) / w (x i) * ((∏ x_1 ∈ univ.erase i, φ (σ x_1) (x x_1)) * ∏ x_1 ∈ univ.erase i, φ (τ x_1) (x x_1))) -/ ring
    --> ⊢ ∑ σ ∈ G, … = ∑ i_1 ∈ G, ∑ i_2 ∈ G, sn i_1 * sn i_2 * ((∫ (y : Space), u (i_1 i) y * u (i_2 i) y / w y) * ∏ k ∈ univ.erase i, ∫ (y : Space), φ (i_1 k) y * φ (i_2 k) y)
    sc σ h; rw [Finset.sum_eq_single_of_mem σ h]
    --> σ : Pm;  h : σ ∈ G
    --> ⊢ … = sn σ * sn σ * ((∫ (y : Space), u (σ i) y * u (σ i) y / w y) * ∏ k ∈ univ.erase i, ∫ (y : Space), φ (σ k) y * φ (σ k) y)
    · simp [sn2,O' h h]
    --> σ : Pm;  h : σ ∈ G
    --> ⊢ ∀ b ∈ G, b ≠ σ → sn σ * sn b * ((∫ (y : Space), u (σ i) y * u (b i) y / w y) * ∏ k ∈ univ.erase i, ∫ (y : Space), φ (σ k) y * φ (b k) y) = 0
    intro τ m n
    --> τ : Pm;  m : τ ∈ G;  n : τ ≠ σ
    --> ⊢ sn σ * sn τ * ((∫ (y : Space), u (σ i) y * u (τ i) y / w y) * ∏ k ∈ univ.erase i, ∫ (y : Space), φ (σ k) y * φ (τ k) y) = 0
    obtain ⟨k,a,b⟩ : ∃ k, k≠i ∧ σ k≠τ k := by
      contrapose! n; refine Equiv.ext fun k => ?_
      --> n : ∀ (k : Fin 22), k ≠ i → σ k = τ k;  k : Fin 22  ⊢ τ k = σ k
      obtain ⟨l,hl⟩ := τ.surjective (σ i)
      --> l : Fin 22;  hl : τ l = σ i
      have w := @Equiv.injective _ _ σ l i
      --> I : ∀ (a b : Fin 22), Integrable (fun x => u a x * u b x / w✝ x) volume;  w : σ l = σ i → l = i
      clear * - hl n w; grind
    rw [Finset.prod_eq_zero (i := k) (by simpa) (by rw [O' h m,if_neg b])]; /-> ⊢ sn σ * sn τ * ((∫ (y : Space), u (σ i) y * u (τ i) y / w y) * 0) = 0 -/ simp
  have N : HI (fun x => ψ x^2) G.card := (K 0 φ (fun _ => 1) fun a b => by simpa using ((B a).mul (B b)).i).cg (by simp [e 0]) (by simp [O _ _ Iff.rfl])
  have A (i p) : HI (fun x => ψ x^2/‖x i-p‖) (∑ σ ∈ G, pot (fun x => φ (σ i) x*φ (σ i) x) p) := (K i φ (fun x => ‖x-p‖) fun a b => (((B a).mul (B b)).p p).1).cf fun x => by rw [e i]
  have T (i k) : HI (fun x => Dv (dir i k) ψ x^2) (∑ σ ∈ G, ip (Dv (ee k) (φ (σ i))) (Dv (ee k) (φ (σ i)))) := by
    refine (K i (fun a => Dv (ee k) (φ a)) (fun _ => 1) (by simpa using D k)).cg (fun x => ?_) (by simp [ip])
    --> x : Fin 22 → Space  ⊢ Dv (dir i k) ψ x ^ 2 = Sl i (fun a => Dv (ee k) (φ a)) x ^ 2 / 1
    have d := Dup sm x i k (x i)
    --> d : Dv (ee k) (fun y => ψ (Function.update x i y)) (x i) = Dv (dir i k) ψ (Function.update x i (x i))
    have p (σ : Pm) (y) : ∏ k ∈ univ.erase i, φ (σ k) (Function.update x i y k)=∏ k ∈ univ.erase i, φ (σ k) (x k) := Finset.prod_congr rfl fun k h => by rw [Function.update_of_ne (Finset.ne_of_mem_erase h)]
    rw [Function.update_eq_self] at d
    --> d : Dv (ee k) (fun y => ψ (Function.update x i y)) (x i) = Dv (dir i k) ψ x
    rw [← d,div_one]; simp only [e i,Sl,p,Function.update_self]
    --> ⊢ Dv (ee k) (fun y => ∑ x_1 ∈ G, sn x_1 * (φ (x_1 i) y * ∏ k ∈ univ.erase i, φ (x_1 k) (x k))) (x i) ^ 2 = (∑ x_1 ∈ G, sn x_1 * (Dv (ee k) (φ (x_1 i)) (x i) * ∏ k ∈ univ.erase i, φ (x_1 k) (x k))) ^ 2
    rw [Dv_sum _ fun σ => contDiff_const.mul ((S _).mul contDiff_const)]; congr 1; sc σ h
    --> σ : Pm;  h : σ ∈ G
    --> ⊢ Dv (ee k) (fun x_1 => sn σ * (φ (σ i) x_1 * ∏ k ∈ univ.erase i, φ (σ k) (x k))) (x i) = sn σ * (Dv (ee k) (φ (σ i)) (x i) * ∏ k ∈ univ.erase i, φ (σ k) (x k))
    rw [Dv_mul contDiff_const ((S _).mul contDiff_const),Dv_mul (S _) contDiff_const]; simp only [Dv_const]; /-> ⊢ 0 * (φ (σ i) (x i) * ∏ k ∈ univ.erase i, φ (σ k) (x k)) + sn σ * (Dv (ee k) (φ (σ i)) (x i) * ∏ k ∈ univ.erase i, φ (σ k) (x k) + φ (σ i) (x i) * 0) = … -/ ring
  have P (i j) (n : j≠i) : HI (fun x => ψ x^2/‖x i-x j‖) (∑ σ ∈ G, E2 φ (σ i) (σ j)) := by
    refine (HI.sum G fun σ _ => HI.sum G fun τ _ => (pair (fun k => (B (σ k)).mul (B (τ k))) n).mul (sn σ*sn τ)).cg (fun x => ?_) ?_
    --> x : Fin 22 → Space
    --> ⊢ ψ x ^ 2 / ‖x i - x j‖ = ∑ i_1 ∈ G, ∑ i_2 ∈ G, sn i_1 * sn i_2 * ((∏ k, φ (i_1 k) (x k) * φ (i_2 k) (x k)) / ‖x i - x j‖)
    · simp only [ψ,sq,Finset.sum_mul_sum,Finset.sum_div,Finset.prod_mul_distrib]; sc σ h; sc τ h; /-> σ : Pm;  h✝ : σ ∈ G;  τ : Pm;  h : τ ∈ G  ⊢ (sn σ * ∏ k, φ (σ k) (x k)) * (sn τ * ∏ k, φ (τ k) (x k)) / ‖x i - x j‖ = sn σ * sn τ * (((∏ x_1, φ (σ x_1) (x x_1)) * ∏ x_1, φ (τ x_1) (x x_1)) / ‖x i - x j‖) -/ ring
    --> ⊢ ∑ σ ∈ G, E2 φ (σ i) (σ j) = ∑ i_1 ∈ G, ∑ i_2 ∈ G, sn i_1 * sn i_2 * ((Dc (fun x => φ (i_1 i) x * φ (i_2 i) x) fun x => φ (i_1 j) x * φ (i_2 j) x) * ∏ k, if k = i ∨ k = j then 1 else ∫ (y : Space), φ (i_1 k) y * φ (i_2 k) y)
    sc σ h
    --> σ : Pm;  h : σ ∈ G
    --> ⊢ E2 φ (σ i) (σ j) = ∑ i_1 ∈ G, sn σ * sn i_1 * ((Dc (fun x => φ (σ i) x * φ (i_1 i) x) fun x => φ (σ j) x * φ (i_1 j) x) * ∏ k, if k = i ∨ k = j then 1 else ∫ (y : Space), φ (σ k) y * φ (i_1 k) y)
    have s : ss (σ i) (σ j) ↔ σ*Equiv.swap i j ∈ G := by rw [Gs h]; /-> ⊢ ss (σ i) (σ j) ↔ ss i j -/ exact iff_congr ((hG _).1 h i) ((hG _).1 h j)
    rw [sum_congr rfl (g := fun τ => (if τ=σ then Dc (fun x => φ (σ i) x*φ (σ i) x) (fun x => φ (σ j) x*φ (σ j) x) else 0)-if τ=σ*Equiv.swap i j then Dc (fun x => φ (σ i) x*φ (σ j) x) (fun x => φ (σ j) x*φ (σ i) x) else 0)]
    --> ⊢ E2 φ (σ i) (σ j) = ∑ τ ∈ G, ((if τ = σ then Dc (fun x => φ (σ i) x * φ (σ i) x) fun x => φ (σ j) x * φ (σ j) x else 0) - if τ = σ * Equiv.swap i j then Dc (fun x => φ (σ i) x * φ (σ j) x) fun x => φ (σ j) x * φ (σ i) x else 0)
    · simp only [sum_sub_distrib,Finset.sum_ite_eq',h,if_true,E2,s]
    --> ⊢ ∀ x ∈ G, sn σ * sn x * ((Dc (fun x_1 => φ (σ i) x_1 * φ (x i) x_1) fun x_1 => φ (σ j) x_1 * φ (x j) x_1) * ∏ k, if k = i ∨ k = j then 1 else ∫ (y : Space), φ (σ k) y * φ (x k) y) = (if x = σ then Dc (fun x => φ (σ i) x * φ (σ i) x) fun x => φ (σ j) x * φ (σ j) x else 0) - if x = σ * Equiv.swap i j then Dc (fun x => φ (σ i) x * φ (σ j) x) fun x => φ (σ j) x * φ (σ i) x else 0
    intro τ m
    --> τ : Pm;  m : τ ∈ G
    --> ⊢ sn σ * sn τ * ((Dc (fun x => φ (σ i) x * φ (τ i) x) fun x => φ (σ j) x * φ (τ j) x) * ∏ k, if k = i ∨ k = j then 1 else ∫ (y : Space), φ (σ k) y * φ (τ k) y) = (if τ = σ then … else 0) - if τ = σ * Equiv.swap i j then … else 0
    simp only [O' h m]
    --> ⊢ sn σ * sn τ * (… * ∏ x, if x = i ∨ x = j then 1 else if σ x = τ x then 1 else 0) = …
    by_cases a : τ=σ
    --> a : τ = σ
    · simp [a,sn2,n.symm]
    --> a : ¬τ = σ
    by_cases b : τ=σ*Equiv.swap i j
    --> b : τ = σ * Equiv.swap i j
    · rw [if_neg a,if_pos b,b,Finset.prod_eq_one fun k _ => by simp +contextual [Equiv.swap_apply_of_ne_of_ne]]; /-> ⊢ sn σ * sn (σ * Equiv.swap i j) * ((Dc (fun x => φ (σ i) x * φ ((σ * Equiv.swap i j) i) x) fun x => φ (σ j) x * φ ((σ * Equiv.swap i j) j) x) * 1) = 0 - … -/ simp [sns _ n.symm,sn2]
    --> b : ¬τ = σ * Equiv.swap i j
    obtain ⟨k,p,q,r⟩ : ∃ k, k≠i ∧ k≠j ∧ σ k≠τ k := by
      clear * - a b n
      by_contra! c
      --> c : ∀ (k : Fin 22), k ≠ i → k ≠ j → σ k = τ k  ⊢ False
      obtain ⟨ρ,rfl⟩ := mul_left_surjective σ τ
      --> ρ : Pm;  a : ¬(fun x => σ * x) ρ = σ;  b : ¬(fun x => σ * x) ρ = σ * Equiv.swap i j
      --> c : ∀ (k : Fin 22), k ≠ i → k ≠ j → σ k = ((fun x => σ * x) ρ) k
      simp only [Equiv.ext_iff,Equiv.Perm.mul_apply,σ.injective.eq_iff,Equiv.swap_apply_def,not_forall] at a b c
      --> a : ∃ x, ¬ρ x = x;  b : ∃ x, ¬ρ x = if x = i then j else if x = j then i else x
      --> c : ∀ (k : Fin 22), k ≠ i → k ≠ j → k = ρ k
      have := c (ρ i); have := c (ρ j); have := @Equiv.injective _ _ ρ i (ρ i); have := @Equiv.injective _ _ ρ j (ρ j); have := @Equiv.injective _ _ ρ i j
      --> this✝³ : ρ i ≠ i → ρ i ≠ j → ρ i = ρ (ρ i);  this✝² : ρ j ≠ i → ρ j ≠ j → ρ j = ρ (ρ j)
      --> this✝¹ : ρ i = ρ (ρ i) → i = ρ i;  this✝ : ρ j = ρ (ρ j) → j = ρ j;  this : ρ i = ρ j → i = j
      grind
    rw [Finset.prod_eq_zero (Finset.mem_univ k) (by simp [p,q,r])]; /-> ⊢ sn σ * sn τ * (… * 0) = … -/ simp [a,b]
  have V := PVI N A P t
  --> V : HI (fun x => PV t x * ψ x ^ 2) (∑ i, (∑ j < i, ∑ σ ∈ G, E2 φ (σ i) (σ j) - (12 * ∑ σ ∈ G, pot (fun x => φ (σ i) x * φ (σ i) x) (zp 0) + 9 * ∑ σ ∈ G, pot (fun x => φ (σ i) x * φ (σ i) x) (zp t))) + 108 / t * ↑G.card)
  have R := H.ext sm pa N.1 (fun i k => (T i k).1) V.1
  --> R : L * ∫ (x : Fin 22 → Space), ψ x ^ 2 ≤ (∑ i, ∑ k, 1 / 2 * ∫ (x : Fin 22 → Space), Dv (dir i k) ψ x ^ 2) + ∫ (x : Fin 22 → Space), PV t x * ψ x ^ 2
  simp only [N.2,V.2,(T _ _).2] at R
  --> R : L * ↑G.card ≤ ∑ x, ∑ x_1, 1 / 2 * ∑ σ ∈ G, ip (Dv (ee x_1) (φ (σ x))) (Dv (ee x_1) (φ (σ x))) + (∑ i, (∑ j < i, ∑ σ ∈ G, E2 φ (σ i) (σ j) - (12 * ∑ σ ∈ G, pot (fun x => φ (σ i) x * φ (σ i) x) (zp 0) + 9 * ∑ σ ∈ G, pot (fun x => φ (σ i) x * φ (σ i) x) (zp t))) + 108 / t * ↑G.card)
  have Z (σ : Pm) : ∑ i, (E1 t (φ (σ i))+∑ j ∈ Finset.Iio i, E2 φ (σ i) (σ j))=∑ a, E1 t (φ a)+(∑ a, ∑ b, E2 φ a b)/2 := by
    have := symF (fun i j => E2 φ (σ i) (σ j)) fun i j => by unfold E2; /-> i j : Fin 22  ⊢ ((Dc (fun x => φ (σ i) x * φ (σ i) x) fun x => φ (σ j) x * φ (σ j) x) - if ss (σ i) (σ j) then Dc (fun x => φ (σ i) x * φ (σ j) x) fun x => φ (σ j) x * φ (σ i) x else 0) = (Dc (fun x => φ (σ j) x * φ (σ j) x) fun x => φ (σ i) x * φ (σ i) x) - if ss (σ j) (σ i) then Dc (fun x => φ (σ j) x * φ (σ i) x) fun x => φ (σ i) x * φ (σ j) x else 0 -/ exact congrArg₂ _ (Dcc _ _) (if_congr Iff.comm (Dcc _ _) rfl)
    --> this : ∑ i, ∑ j, E2 φ (σ i) (σ j) = ∑ i, E2 φ (σ i) (σ i) + 2 * ∑ i, ∑ j < i, E2 φ (σ i) (σ j)
    simp only [Equiv.sum_comp σ (E2 φ _),Equiv.sum_comp σ fun a => ∑ b, E2 φ a b,show ∀ a, E2 φ a a=0 by simp [E2,ss],Finset.sum_const_zero] at this
    --> this : ∑ i, ∑ b, E2 φ i b = 0 + 2 * ∑ i, ∑ j < i, E2 φ (σ i) (σ j)
    rw [sum_add_distrib,Equiv.sum_comp σ fun a => E1 t (φ a),this]; /-> ⊢ ∑ i, E1 t (φ i) + ∑ x, ∑ j < x, E2 φ (σ x) (σ j) = ∑ a, E1 t (φ a) + (0 + 2 * ∑ i, ∑ j < i, E2 φ (σ i) (σ j)) / 2 -/ ring
  refine le_of_mul_le_mul_right (R.trans_eq ?_) (Nat.cast_pos.2 (Finset.card_pos.2 ⟨1,(hG _).2 fun _ => Iff.rfl⟩))
  --> ⊢ ∑ x, ∑ x_1, 1 / 2 * ∑ σ ∈ G, ip (Dv (ee x_1) (φ (σ x))) (Dv (ee x_1) (φ (σ x))) + (∑ i, (∑ j < i, ∑ σ ∈ G, E2 φ (σ i) (σ j) - (12 * ∑ σ ∈ G, pot (fun x => φ (σ i) x * φ (σ i) x) (zp 0) + 9 * ∑ σ ∈ G, pot (fun x => φ (σ i) x * φ (σ i) x) (zp t))) + 108 / t * ↑G.card) = (… + 108 / t) * ↑G.card
  rw [add_mul,← add_assoc,add_left_inj,mul_comm,← nsmul_eq_mul,← Finset.sum_eq_card_nsmul fun σ _ => Z σ,Finset.sum_comm (s := G),← sum_add_distrib]; sc i h
  --> i : Fin 22;  h : i ∈ univ
  --> ⊢ ∑ x, 1 / 2 * ∑ σ ∈ G, ip (Dv (ee x) (φ (σ i))) (Dv (ee x) (φ (σ i))) + … = ∑ x ∈ G, (E1 t (φ (x i)) + ∑ j < i, E2 φ (x i) (x j))
  rw [Finset.sum_comm (t := G)]
  --> ⊢ … + (∑ y ∈ G, ∑ x < i, E2 φ (y i) (y x) - …) = …
  simp only [E1,Fin.sum_univ_three,sum_add_distrib,sum_sub_distrib,← mul_sum]; ring
def uA (p : ℕ) : Space := WithLp.toLp 2 fun k => ux p k
def ub (p : ℕ) := ga (ua p) (uA p)
def uC (p q : ℕ) : Space := WithLp.toLp 2 fun k => uX p q k
def ob (c : ℕ → ℝ) : Fn := fun x => ∑ p ∈ range NU, c p*ub p x
def bil (n : ℕ) (M : ℕ → ℕ → ℝ) (c d : ℕ → ℝ) := ∑ p ∈ range n, ∑ q ∈ range n, c p*d q*M p q
lemma bilI {α : Type} [MeasureSpace α] {n} {F : ℕ → α → ℝ} {w : α → ℝ} {M} (h : ∀ p<n, ∀ q<n, HI (fun x => F p x*F q x*w x) (M p q)) (c d) : HI (fun x => (∑ p ∈ range n, c p*F p x)*(∑ p ∈ range n, d p*F p x)*w x) (bil n M c d) :=
  (HI.sum _ fun p a => HI.sum _ fun q b => (h p (mem_range.1 a) q (mem_range.1 b)).mul _).cf fun x => by rw [Finset.sum_mul_sum]; simp only [sum_mul]; sc p a; sc q b; /-> p : ℕ;  a : p ∈ range n;  q : ℕ;  b : q ∈ range n  ⊢ c p * F p x * (d q * F q x) * w x = c p * d q * (F p x * F q x * w x) -/ ring
lemma obD (c v x) : Dv v (ob c) x=∑ p ∈ range NU, c p*Dv v (ub p) x := by
  unfold ob ub; rw [Dv_sum _ (by intro; fp)]; sc p h; rw [Dv_mul contDiff_const (gaS _ _),Dv_const]; /-> p : ℕ;  h : p ∈ range NU  ⊢ 0 * ga (ua p) (uA p) x + c p * Dv v (ga (ua p) (uA p)) x = c p * Dv v (ga (ua p) (uA p)) x -/ ring
variable [FA : FF0]
lemma ubm {p q} (a : p<NU) (b : q<NU) : 0<uP p q ∧ ∃ K, uS p q=K*√(π/uP p q)^3 ∧ ∀ x, ub p x*ub q x=K*ga (uP p q) (uC p q) x := by
  have h := add_pos (f24.1 p a) (f24.1 q b)
  --> h : 0 < ua p + ua q
  refine ⟨h,_,rfl,fun x => (gam h _ _ x).trans ?_⟩
  --> x : Space
  --> ⊢ ga (ua p * ua q / (ua p + ua q)) (uA q) (uA p) * ga (ua p + ua q) (cen (ua p) (ua q) (uA p) (uA q)) x = rexp (-(ua p * ua q / uP p q) * ∑ k ∈ range 3, (ux p k - ux q k) ^ 2) * ga (uP p q) (uC p q) x
  congr 1
  --> ⊢ ga (ua p * ua q / (ua p + ua q)) (uA q) (uA p) = rexp (-(ua p * ua q / uP p q) * ∑ k ∈ range 3, (ux p k - ux q k) ^ 2)
  · simp [ga,nsq,uA,uP,Finset.sum_range_succ]
  --> ⊢ ga (ua p + ua q) (cen (ua p) (ua q) (uA p) (uA q)) x = ga (uP p q) (uC p q) x
  · congr 1; ext k; simp [cen,uC,uX,uA,uP]; /-> k : Fin 3  ⊢ (ua p + ua q)⁻¹ * (ua p * ux p ↑k) + (ua p + ua q)⁻¹ * (ua q * ux q ↑k) = (ua p * ux p ↑k + ua q * ux q ↑k) / (ua p + ua q) -/ ring
lemma obB (c) : BI (ob c) := BI.sum _ fun p h => (gaB (f24.1 p (mem_range.1 h)) _).cm _
lemma obS (c d) : HI (fun x => ob c x*ob d x) (bil NU uS c d) := (bilI (F := ub) (w := fun _ => 1) (fun p a q b => by
  --> ⊢ HI (fun x => ub p x * ub q x * 1) (uS p q)
  obtain ⟨h,K,e,f⟩ := ubm a b; exact ((gaI h (uC p q)).mul K).cg (by simp [f]) e) c d).cf (by simp [ob])
lemma obV (c z) : pot (fun x => ob c x*ob c x) (zp z)=bil NU (fun p q => uV p q z) c c := (bilI (F := ub) (w := fun x => ‖x-zp z‖⁻¹) (fun p a q b => by
  --> ⊢ HI (fun x => ub p x * ub q x * ‖x - zp z‖⁻¹) (uV p q z)
  obtain ⟨h,K,e,f⟩ := ubm a b
  --> h : 0 < uP p q;  K : ℝ;  e : uS p q = K * √(π / uP p q) ^ 3
  --> f : ∀ (x : Space), ub p x * ub q x = K * ga (uP p q) (uC p q) x
  exact (((gaB h (uC p q)).p (zp z)).mul K).cg (fun x => by rw [f]; ring) (by rw [gpot h,uV,FFB h,e,nsz,mul_assoc]; rfl)) c c).2
def Tk (k p q : ℕ) := uS p q*(2*(ua p*ua q/uP p q)-4*(ua p*ua q/uP p q)^2*(ux p k-ux q k)^2)
lemma obT (k : Fin 3) (c d) : HI (fun x => Dv (ee k) (ob c) x*Dv (ee k) (ob d) x) (bil NU (Tk k) c d) := (bilI (F := fun p => Dv (ee k) (ub p)) (w := fun _ => 1) (fun p a q b => by
  --> ⊢ HI (fun x => Dv (ee k) (ub p) x * Dv (ee k) (ub q) x * 1) (Tk (↑k) p q)
  obtain ⟨h,K,e,f⟩ := ubm a b
  --> h : 0 < uP p q;  K : ℝ;  e : uS p q = K * √(π / uP p q) ^ 3
  --> f : ∀ (x : Space), ub p x * ub q x = K * ga (uP p q) (uC p q) x
  have M (n) : HI (fun x : Space => (x k-uX p q k)^n*ga (uP p q) (uC p q) x) (mo (uP p q) n*√(π/uP p q)^3) := by
    have := mom3 h (uC p q) (if k=0 then n else 0) (if k=1 then n else 0) (if k=2 then n else 0)
    --> this : HI (fun x => ((((x.ofLp 0 - (uC p q).ofLp 0) ^ if k = 0 then n else 0) * (x.ofLp 1 - (uC p q).ofLp 1) ^ if k = 1 then n else 0) * (x.ofLp 2 - (uC p q).ofLp 2) ^ if k = 2 then n else 0) * ga (uP p q) (uC p q) x) (mo (uP p q) (if k = 0 then n else 0) * mo (uP p q) (if k = 1 then n else 0) * mo (uP p q) (if k = 2 then n else 0) * √(π / uP p q) ^ 3)
    fin_cases k <;> simpa [mo,uC] using this
  refine ((((M 2).add ((M 1).mul (2*uX p q k-ux p k-ux q k))).add ((M 0).mul ((uX p q k-ux p k)*(uX p q k-ux q k)))).mul (4*ua p*ua q*K)).cg (fun x => ?_) ?_
  --> x : Space
  --> ⊢ … = 4 * ua p * ua q * K * ((x.ofLp k - uX p q ↑k) ^ 2 * ga (uP p q) (uC p q) x + (2 * uX p q ↑k - ux p ↑k - ux q ↑k) * ((x.ofLp k - uX p q ↑k) ^ 1 * ga (uP p q) (uC p q) x) + (uX p q ↑k - ux p ↑k) * (uX p q ↑k - ux q ↑k) * ((x.ofLp k - uX p q ↑k) ^ 0 * ga (uP p q) (uC p q) x))
  · simp only [ub,gaD,uA] at f ⊢; /-> f : ∀ (x : Space), ga (ua p) (WithLp.toLp 2 fun k => ux p ↑k) x * ga (ua q) (WithLp.toLp 2 fun k => ux q ↑k) x = K * ga (uP p q) (uC p q) x  ⊢ -2 * ua p * (x.ofLp k - ux p ↑k) * ga (ua p) (WithLp.toLp 2 fun k => ux p ↑k) x * (-2 * ua q * (x.ofLp k - ux q ↑k) * ga (ua q) (WithLp.toLp 2 fun k => ux q ↑k) x) * 1 = … -/ linear_combination 4*ua p*ua q*(x k-ux p k)*(x k-ux q k)*f x
  --> ⊢ Tk (↑k) p q = 4 * ua p * ua q * K * (mo (uP p q) 2 * √(π / uP p q) ^ 3 + (2 * uX p q ↑k - ux p ↑k - ux q ↑k) * (mo (uP p q) 1 * √(π / uP p q) ^ 3) + (uX p q ↑k - ux p ↑k) * (uX p q ↑k - ux q ↑k) * (mo (uP p q) 0 * √(π / uP p q) ^ 3))
  · simp only [Tk,e,mo,uX]; generalize √(π/uP p q)=S; unfold uP at *; push_cast; field_simp; ring) c d).cf (by simp [obD])
lemma obG (c d u v) : Dc (fun x => ob c x*ob d x) (fun x => ob u x*ob v x)=bil NU (fun p q => bil NU (uG p q) u v) c d := by
  refine ((bilI (F := fun p (z : Space×Space) => ub p z.1) (w := fun z => ob u z.2*ob v z.2/‖z.2-z.1‖) (fun p a q b => ?_) c d).cf fun z => mul_div_assoc _ _ _).2
  --> p : ℕ;  a : p < NU;  q : ℕ;  b : q < NU
  --> ⊢ HI (fun x => ub p x.1 * ub q x.1 * (ob u x.2 * ob v x.2 / ‖x.2 - x.1‖)) (bil NU (uG p q) u v)
  refine (bilI (F := fun p (z : Space×Space) => ub p z.2) (w := fun z => ub p z.1*ub q z.1/‖z.2-z.1‖) (fun r i s j => ?_) u v).cf fun z => by unfold ob; /-> z : Space × Space  ⊢ ub p z.1 * ub q z.1 * (((∑ p ∈ range NU, u p * ub p z.2) * ∑ p ∈ range NU, v p * ub p z.2) / ‖z.2 - z.1‖) = ((∑ p ∈ range NU, u p * ub p z.2) * ∑ p ∈ range NU, v p * ub p z.2) * (ub p z.1 * ub q z.1 / ‖z.2 - z.1‖) -/ ring
  --> r : ℕ;  i : r < NU;  s : ℕ;  j : s < NU
  --> ⊢ HI (fun x => ub r x.2 * ub s x.2 * (ub p x.1 * ub q x.1 / ‖x.2 - x.1‖)) (uG p q r s)
  obtain ⟨h,K,e,f⟩ := ubm a b
  --> h : 0 < uP p q;  K : ℝ;  e : uS p q = K * √(π / uP p q) ^ 3
  --> f : ∀ (x : Space), ub p x * ub q x = K * ga (uP p q) (uC p q) x
  obtain ⟨h',K',e',f'⟩ := ubm i j
  --> h' : 0 < uP r s;  K' : ℝ;  e' : uS r s = K' * √(π / uP r s) ^ 3
  --> f' : ∀ (x : Space), ub r x * ub s x = K' * ga (uP r s) (uC r s) x
  refine (((gaB h (uC p q)).d (gaB h' (uC r s))).mul (K*K')).cg (fun z => by rw [f,f']; ring) ?_
  --> ⊢ uG p q r s = K * K' * Dc (ga (uP p q) (uC p q)) (ga (uP r s) (uC r s))
  rw [gDc h h',uG,FFB (by pos),e,e',nsq]; simp [uC,Finset.sum_range_succ]; /-> ⊢ K * √(π / uP p q) ^ 3 * (K' * √(π / uP r s) ^ 3) * FB (uP p q * uP r s / (uP p q + uP r s)) ((uX p q 0 - uX r s 0) ^ 2 + (uX p q 1 - uX r s 1) ^ 2 + (uX p q 2 - uX r s 2) ^ 2) = K * K' * (√(π / uP p q) ^ 3 * √(π / uP r s) ^ 3 * FB (uP p q * uP r s / (uP p q + uP r s)) ((uX p q 0 - uX r s 0) ^ 2 + (uX p q 1 - uX r s 1) ^ 2 + (uX p q 2 - uX r s 2) ^ 2)) -/ ring
lemma ortho {i j} (hi : i<11) (hj : j<11) : ∫ x, ob (oC i) x*ob (oC j) x=if i=j then 1 else 0 := by
  have I := bilI (n := 11) (M := oS) (F := fun p => ob (uc p)) (w := fun _ => 1) fun p _ q _ => (obS (uc p) (uc q)).cf (by simp)
  --> I : ∀ (c d : ℕ → ℝ), HI (fun x => ((∑ p ∈ range 11, c p * ob (uc p) x) * ∑ p ∈ range 11, d p * ob (uc p) x) * 1) (bil 11 oS c d)
  have S (c d) : bil 11 oS c d=bil 11 oS d c := (I c d).eq (I d c) fun x => by ring
  have A (k i) (h : i ≤ k) : gs (k+1) i=gs k i := by ext j; rw [gs,if_neg (by omega),if_pos (by omega)]; /-> hj : j✝ < 11  ⊢ gs (k + 1 - 1) i j = gs k i j -/ rfl
  have B (k i) (h : k < i) (d) : bil 11 oS (gs (k+1) i) d=bil 11 oS (gs k i) d-bil 11 oS (gs k i) (gs k k)/oN k k*bil 11 oS (gs k k) d := by
    have this (j) : gs (k+1) i j=gs k i j-bil 11 oS (gs k i) (gs k k)/oN k k*gs k k j := by rw [gs,if_neg (by omega),if_neg (by omega)]; /-> ⊢ gs (k + 1 - 1) i j - ((∑ a ∈ range 11, ∑ b ∈ range 11, gs (k + 1 - 1) i a * gs (k + 1 - 1) (k + 1 - 1) b * oS a b) / ∑ a ∈ range 11, ∑ b ∈ range 11, gs (k + 1 - 1) (k + 1 - 1) a * gs (k + 1 - 1) (k + 1 - 1) b * oS a b) * gs (k + 1 - 1) (k + 1 - 1) j = … -/ rfl
    generalize bil 11 oS (gs k i) (gs k k)/oN k k=c at *
    --> c : ℝ;  this : ∀ (j : ℕ), gs (k + 1) i j = gs k i j - c * gs k k j
    --> ⊢ bil 11 oS (gs (k + 1) i) d = bil 11 oS (gs k i) d - c * bil 11 oS (gs k k) d
    simp only [bil,this,sub_mul,sum_sub_distrib,mul_sum,mul_assoc]
  have C (k) (h : k≤11) : ∀ i j, j<k → j < i → bil 11 oS (gs k i) (gs k j)=0 := by
    induction k with
    --> h : 0 ≤ 11  ⊢ ∀ (i j : ℕ), j < 0 → j < i → bil 11 oS (gs 0 i) (gs 0 j) = 0
    | zero => simp
    | succ k ih =>
      --> ih : k ≤ 11 → ∀ (i j : ℕ), j < k → j < i → bil 11 oS (gs k i) (gs k j) = 0;  h : k + 1 ≤ 11
      --> ⊢ ∀ (i j : ℕ), j < k + 1 → j < i → bil 11 oS (gs (k + 1) i) (gs (k + 1) j) = 0
      have ih := ih (by omega)
      --> ih : ∀ (i j : ℕ), j < k → j < i → bil 11 oS (gs k i) (gs k j) = 0
      intro i j a b
      --> hi : i✝ < 11;  hj : j✝ < 11;  a : j < k + 1;  b : j < i
      rw [A k j (by omega)]
      --> ⊢ bil 11 oS (gs (k + 1) i) (gs k j) = 0
      rcases le_or_gt i k with c|c
      --> c : i ≤ k
      · rw [A k i c,ih i j (by omega) b]
      --> c : k < i
      rw [B k i c]
      --> ⊢ bil 11 oS (gs k i) (gs k j) - bil 11 oS (gs k i) (gs k k) / oN k k * bil 11 oS (gs k k) (gs k j) = 0
      rcases Nat.lt_succ_iff_lt_or_eq.1 a with d|rfl
      --> d : j < k
      · simp [ih i j d b,ih k j d d]
      --> ih✝ : j ≤ 11 → ∀ (i j_1 : ℕ), j_1 < j → j_1 < i → bil 11 oS (gs j i) (gs j j_1) = 0;  h : j + 1 ≤ 11
      --> ih : ∀ (i j_1 : ℕ), j_1 < j → j_1 < i → bil 11 oS (gs j i) (gs j j_1) = 0;  a : j < j + 1;  c : j < i
      --> ⊢ bil 11 oS (gs j i) (gs j j) - bil 11 oS (gs j i) (gs j j) / oN j j * bil 11 oS (gs j j) (gs j j) = 0
      · exact sub_eq_zero.2 (div_mul_cancel₀ _ (f24.2 j h j (by omega)).ne').symm
  have E (i x) : ob (oC i) x=(∑ a ∈ range 11, gs 11 i a*ob (uc a) x)/√(oN i 11) := by
    simp only [ob,oC,mul_sum,Finset.sum_div,sum_mul]; rw [Finset.sum_comm]; sc a h; sc p h; /-> a : ℕ;  h✝ : a ∈ range 11;  p : ℕ;  h : p ∈ range NU  ⊢ gs 11 i a * uc a p / √(oN i 11) * ub p x = gs 11 i a * (uc a p * ub p x) / √(oN i 11) -/ ring
  refine (((I (gs 11 i) (gs 11 j)).mul (√(oN i 11)*√(oN j 11))⁻¹).cg (fun x => by rw [E,E]; ring) ?_).2
  --> ⊢ (if i = j then 1 else 0) = (√(oN i 11) * √(oN j 11))⁻¹ * bil 11 oS (gs 11 i) (gs 11 j)
  rcases lt_trichotomy i j with h|rfl|h
  --> h : i < j
  · rw [S,C 11 le_rfl j i hi h]; /-> ⊢ (if i = j then 1 else 0) = (√(oN i 11) * √(oN j 11))⁻¹ * 0 -/ simp [h.ne]
  --> hj : i < 11  ⊢ (if i = i then 1 else 0) = (√(oN i 11) * √(oN i 11))⁻¹ * bil 11 oS (gs 11 i) (gs 11 i)
  · have := f24.2 i hi 11 (by simp)
    --> this : 0 < oN i 11
    rw [if_pos rfl,mul_self_sqrt this.le]; /-> ⊢ 1 = (oN i 11)⁻¹ * bil 11 oS (gs 11 i) (gs 11 i) -/ exact (inv_mul_cancel₀ this.ne').symm
  --> h : j < i
  · rw [C 11 le_rfl i j hj h]; simp [h.ne']
lemma upper {L} (H : LB 3.375 L) : L ≤ EU := by
  refine (slater H (fun a => ob (oC (a.1%11))) (fun a => by unfold ob ub; fp) (fun a => obB _) (fun k a b => (obT k _ _).1) fun a b s => by rw [ortho (by omega) (by omega)]; exact if_congr (by unfold ss at s; omega) rfl rfl).trans_eq ?_
  --> ⊢ ∑ a, E1 3.375 (ob (oC (↑a % 11))) + (∑ a, ∑ b, E2 (fun a => ob (oC (↑a % 11))) a b) / 2 + 108 / 3.375 = EU
  have S (f : ℕ → ℝ) : ∑ a : Fin 22, f a=∑ a ∈ range 11, (f a+f (11+a)) := by rw [← Finset.sum_range,Finset.sum_range_add _ 11 11,sum_add_distrib]
  have C (f : ℕ → ℕ → ℝ) := Finset.sum_comm (s := range 11) (t := range NU) (f := f)
  --> C : ∀ (f : ℕ → ℕ → ℝ), ∑ x ∈ range 11, ∑ y ∈ range NU, f x y = ∑ y ∈ range NU, ∑ x ∈ range 11, f x y
  unfold EU; refine congrArg₂ _ (congrArg₂ _ ?_ (congrArg (·/2) ?_)) (by norm_num)
  --> ⊢ ∑ a, E1 3.375 (ob (oC (↑a % 11))) = ∑ p ∈ range NU, ∑ q ∈ range NU, oD p q * (uT p q - 24 * uV p q 0 - 18 * uV p q 3.375)
  · rw [S fun a => E1 3.375 (ob (oC (a%11)))]
    --> ⊢ ∑ a ∈ range 11, (E1 3.375 (ob (oC (a % 11))) + E1 3.375 (ob (oC ((11 + a) % 11)))) = …
    simp only [E1,ip,(obT _ _ _).2,obV,Fin.sum_univ_three,bil,mul_sum,← sum_add_distrib,← sum_sub_distrib,C,oD,sum_mul]
    sc p h; sc q h; sc a h
    --> p : ℕ;  h✝¹ : p ∈ range NU;  q : ℕ;  h✝ : q ∈ range NU;  a : ℕ;  h : a ∈ range 11  ⊢ (long)
    simp [Nat.mod_eq_of_lt (mem_range.1 h),Tk,uT,Finset.sum_range_succ]; ring
  --> ⊢ ∑ a, ∑ b, E2 (fun a => ob (oC (↑a % 11))) a b = ∑ p ∈ range NU, (oF p p + 2 * ∑ q ∈ range p, oF p q)
  have d (p q) : oD p q=oD q p := by simp only [oD,mul_comm]
  have u1 (p q) : uP p q=uP q p := add_comm _ _
  have u2 (p q k) : uX p q k=uX q p k := by rw [uX,uX,u1,add_comm]
  have u3 (p q) : uS p q=uS q p := by simp only [uS,u1 p,mul_comm (ua p),sub_sq_comm (ux p _)]
  have g (p q r s) : uG p q r s=uG p q s r := by simp only [uG,u1 r,u2 r,u3 r]
  have F (p q) : oF p q=∑ r ∈ range NU, ∑ s ∈ range NU, oE p q r s := (symsum _ (fun r s => by rw [oE,oE,g,d r]; ring) _).symm
  rw [← symsum oF fun p q => by rw [F,F]; sc r h; sc s h; simp only [oE,uG,u1 p,u2 p,u3 p,d p q]; /-> p q r : ℕ;  h✝ : r ∈ range NU;  s : ℕ;  h : s ∈ range NU  ⊢ (4 * oD q p * oD r s - oD p r * oD q s - oD p s * oD q r) * (uS q p * uS r s * FF (uP q p * uP r s / (uP q p + uP r s)) (∑ x ∈ range 3, (uX q p x - uX r s x) ^ 2)) = (4 * oD q p * oD r s - oD q r * oD p s - oD q s * oD p r) * (uS q p * uS r s * FF (uP q p * uP r s / (uP q p + uP r s)) (∑ x ∈ range 3, (uX q p x - uX r s x) ^ 2)) -/ ring]
  --> ⊢ ∑ a, ∑ b, E2 (fun a => ob (oC (↑a % 11))) a b = ∑ i ∈ range NU, ∑ j ∈ range NU, oF i j
  let J (a b) := bil NU (fun p q => bil NU (uG p q) (oC b) (oC b)) (oC a) (oC a)
  let K (a b) := bil NU (fun p q => bil NU (uG p q) (oC b) (oC a)) (oC a) (oC b)
  let X (a b : ℕ) := J (a%11) (b%11)-if (a<11 ↔ b<11) then K (a%11) (b%11) else 0
  simp only [E2,obG]
  --> ⊢ ∑ x, ∑ b, (bil NU (fun p q => bil NU (uG p q) (oC (↑b % 11)) (oC (↑b % 11))) (oC (↑x % 11)) (oC (↑x % 11)) - if ss x b then bil NU (fun p q => bil NU (uG p q) (oC (↑b % 11)) (oC (↑x % 11))) (oC (↑x % 11)) (oC (↑b % 11)) else 0) = …
  trans ∑ a ∈ range 11, ∑ b ∈ range 11, (4*J a b-K a b-bil NU (fun p q => bil NU (uG p q) (oC a) (oC b)) (oC a) (oC b))
  --> ⊢ … = ∑ a ∈ range 11, ∑ b ∈ range 11, (4 * J a b - K a b - bil NU (fun p q => bil NU (uG p q) (oC a) (oC b)) (oC a) (oC b))
  · refine (S fun a => ∑ b : Fin 22, X a b).trans ?_; sc a h
    --> a : ℕ;  h : a ∈ range 11  ⊢ ∑ b, X a ↑b + ∑ b, X (11 + a) ↑b = …
    rw [S (X _),S (X _),← sum_add_distrib]; sc b k
    --> b : ℕ;  k : b ∈ range 11
    --> ⊢ X a b + X a (11 + b) + (X (11 + a) b + X (11 + a) (11 + b)) = 4 * J a b - K a b - …
    rw [show bil NU (fun p q => bil NU (uG p q) (oC a) (oC b)) (oC a) (oC b)=K a b by simp only [K,← obG,mul_comm]]
    --> ⊢ X a b + X a (11 + b) + (X (11 + a) b + X (11 + a) (11 + b)) = 4 * J a b - K a b - K a b
    rw [mem_range] at h k
    --> h : a < 11;  k : b < 11
    simp [X,h,k,Nat.mod_eq_of_lt]; /-> ⊢ J a b - K a b + J a b + (J a b + (J a b - K a b)) = 4 * J a b - K a b - K a b -/ ring
  --> ⊢ ∑ a ∈ range 11, ∑ b ∈ range 11, (4 * J a b - K a b - bil NU (fun p q => bil NU (uG p q) (oC a) (oC b)) (oC a) (oC b)) = …
  simp only [J,K,F,bil,mul_sum,← sum_sub_distrib,C]; sc p h; sc q h; sc r h; sc s h
  --> p : ℕ;  h✝² : p ∈ range NU;  q : ℕ;  h✝¹ : q ∈ range NU;  r : ℕ;  h✝ : r ∈ range NU;  s : ℕ
  --> h : s ∈ range NU
  --> ⊢ ∑ x ∈ range 11, ∑ x_1 ∈ range 11, (4 * (oC x p * oC x q * (oC x_1 r * oC x_1 s * uG p q r s)) - oC x p * oC x_1 q * (oC x_1 r * oC x s * uG p q r s) - oC x p * oC x_1 q * (oC x r * oC x_1 s * uG p q r s)) = oE p q r s
  simp only [oE,oD,mul_assoc (4:ℝ),Finset.sum_mul_sum]
  --> ⊢ … = (4 * ∑ i ∈ range 11, ∑ j ∈ range 11, oC i p * oC i q * (oC j r * oC j s) - ∑ i ∈ range 11, ∑ j ∈ range 11, oC i p * oC i r * (oC j q * oC j s) - ∑ i ∈ range 11, ∑ j ∈ range 11, oC i p * oC i s * (oC j q * oC j r)) * uG p q r s
  simp only [mul_sum,← sum_sub_distrib,sum_mul]; sc a h; sc b h; /-> a : ℕ;  h✝ : a ∈ range 11;  b : ℕ;  h : b ∈ range 11  ⊢ 4 * (oC a p * oC a q * (oC b r * oC b s * uG p q r s)) - oC a p * oC b q * (oC b r * oC a s * uG p q r s) - oC a p * oC b q * (oC a r * oC b s * uG p q r s) = (4 * (oC a p * oC a q * (oC b r * oC b s)) - oC a p * oC a r * (oC b q * oC b s) - oC a p * oC a s * (oC b q * oC b r)) * uG p q r s -/ ring
end MG
section MH
def bg (e s : ℕ) (p : Space) : Fn := fun x => ∑ b ∈ range 34, qq e s b*ball (RB b) p x
lemma bgB (e s p) : BI (bg e s p) := BI.sum _ fun _ _ => (ballB _ _).cm _
lemma bgD {g} (h : BI g) (e s p) : Dc g (bg e s p)=∑ b ∈ range 34, qq e s b*Dc g (ball (RB b) p) := Dcs h fun _ _ => ballB _ _
lemma bgg (e s p f u q) : Dc (bg e s p) (bg f u q)=∑ a ∈ range 34, ∑ b ∈ range 34, qq e s a*qq f u b*Dc (ball (RB a) p) (ball (RB b) q) := by
  rw [Dcc,bgD (bgB _ _ _)]; sc a h; rw [Dcc,bgD (ballB _ _)]; /-> a : ℕ;  h : a ∈ range 34  ⊢ qq e s a * ∑ b ∈ range 34, qq f u b * Dc (ball (RB a) p) (ball (RB b) q) = … -/ simp only [mul_sum,mul_assoc]
def C0 (e f : ℕ) (t : ℝ) := (108-∑ a ∈ range 34, ∑ b ∈ range 34, qq e 0 a*qq f 1 b*HH (RB a) (RB b) t)/t-(SE e 0+SE f 1)/2
lemma LB.mono {t a b} (h : LB t a) (k : b≤a) : LB t b := fun ψ p => (mul_le_mul_of_nonneg_right k (by pos)).trans (h ψ p)
def Mo (t : ℝ) := molecule 22 11 [(12, zp 0), (9, zp t)]
lemma ener {t ψ} (t0 : 0<t) (h : Te ψ) : (Mo t).energy ψ=(∫ x, KE ψ x)+∫ x, PV t x*ψ x^2 := by
  refine ((h.k.hi.add (h.v t).hi).cf fun x => congrArg₂ _ ?_ (congrArg (·*ψ x^2) ?_)).2
  --> x : Fin 22 → Space  ⊢ kinetic (Mo t).mass ψ x = KE ψ x
  · unfold kinetic KE; sc i h; sc k h; simp only [Mo,molecule,Dv,dir,ee]; /-> i : Fin 22;  h✝ : i ∈ Finset.univ;  k : Fin 3;  h : k ∈ Finset.univ  ⊢ (fderiv ℝ ψ x) (Pi.single i (EuclideanSpace.single k 1)) ^ 2 / (2 * 1) = 1 / 2 * (fderiv ℝ ψ x) (Pi.single i (EuclideanSpace.single k 1)) ^ 2 -/ ring
  --> x : Fin 22 → Space  ⊢ (Mo t).potential x = PV t x
  · simp [Mo,molecule,coulomb,nuclearRepulsion,PV,nzp t0.le]; /-> ⊢ 12 * 9 / t = 108 / t -/ norm_num
section
variable [FA : FF0]
lemma PVl {e f t} (z1 : ZZ e 0=12) (z2 : ZZ f 1=9) (t0 : 0<t) : ∀ᵐ x : Cf, ∑ i, Vx e f t (x i)+C0 e f t ≤ PV t x := by
  have A (p) : ∀ᵐ x : Cf, ∀ i, 0<‖x i-p‖ := ae_all_iff.2 fun i => (Measure.tendsto_eval_ae_ae (μ := fun _ : Fin 22 => (volume : Measure Space)) (i := i)).eventually (aen p)
  have B : ∀ᵐ x : Cf, ∀ i j, i≠j → 0<‖x i-x j‖ := by simp only [ae_all_iff]; /-> ⊢ ∀ (i i_1 : Fin 22), i ≠ i_1 → ∀ᵐ (a : Fin 22 → Space), 0 < ‖a i - a i_1‖ -/ exact fun i j => aeP
  filter_upwards [A 0,A (zp t),B] with x a b c
  --> x : Fin 22 → Space;  a : ∀ (i : Fin 22), 0 < ‖x i - 0‖;  b : ∀ (i : Fin 22), 0 < ‖x i - zp t‖
  --> c : ∀ (i j : Fin 22), i ≠ j → 0 < ‖x i - x j‖
  have this (i) : ∃ k : Fin 68, Ap e 0 k ‖x i‖+Ap f 1 k ‖x i-zp t‖-0.6/RR k=Vx e f t (x i) := exists_eq_ciSup_of_finite
  choose k hk using this
  --> k : Fin 22 → Fin 68
  --> hk : ∀ (i : Fin 22), Ap e 0 ↑(k i) ‖x i‖ + Ap f 1 ↑(k i) ‖x i - zp t‖ - 0.6 / RR ↑(k i) = Vx e f t (x i)
  have p := bgB e 0 0
  --> p : BI (bg e 0 0)
  have q := bgB f 1 (zp t)
  --> q : BI (bg f 1 (zp t))
  have O := onsager (p.add q) x (fun i => RR (k i)) (fun i => RRp (k i).2) c
  --> O : ∑ i, ((Dc (ball (RR ↑(k i)) (x i)) fun x => bg e 0 0 x + bg f 1 (zp t) x) - 0.6 / RR ↑(k i)) - (Dc (fun x => bg e 0 0 x + bg f 1 (zp t) x) fun x => bg e 0 0 x + bg f 1 (zp t) x) / 2 ≤ ∑ i, ∑ j < i, 1 / ‖x i - x j‖
  have S (e s p) : Dc (bg e s p) (bg e s p)=SE e s := by rw [bgg,SE]; sc a i; sc b j; /-> a : ℕ;  i : a ∈ range 34;  b : ℕ;  j : b ∈ range 34  ⊢ qq e s a * qq e s b * Dc (ball (RB a) p) (ball (RB b) p) = qq e s a * qq e s b * J0 (RB a) (RB b) -/ rw [Db0 (RBp i) (RBp j)]
  have n : ‖0-zp t‖=t := by simp [nzp t0.le]
  have X : Dc (bg e 0 0) (bg f 1 (zp t))=(∑ a ∈ range 34, ∑ b ∈ range 34, qq e 0 a*qq f 1 b*HH (RB a) (RB b) t)/t := by
    simp only [bgg,Finset.sum_div]; sc a i; sc b j; rw [Dbb (RBp i) (RBp j) (by rwa [n]),n]; /-> a : ℕ;  i : a ∈ range 34;  b : ℕ;  j : b ∈ range 34  ⊢ qq e 0 a * qq f 1 b * (HH (RB a) (RB b) t / t) = qq e 0 a * qq f 1 b * HH (RB a) (RB b) t / t -/ ring
  have Y (e s p i) (h : 0<‖x i-p‖) : Dc (ball (RR (k i)) (x i)) (bg e s p)=Ap e s (k i) ‖x i-p‖+ZZ e s/‖x i-p‖ := by
    rw [Ap,sub_div,sub_add_cancel,bgD (ballB _ _),Finset.sum_div]; sc b j; rw [Dbb (RRp (k i).2) (RBp j) h]; /-> b : ℕ;  j : b ∈ range 34  ⊢ qq e s b * (HH (RR ↑(k i)) (RB b) ‖x i - p‖ / ‖x i - p‖) = qq e s b * HH (RR ↑(k i)) (RB b) ‖x i - p‖ / ‖x i - p‖ -/ ring
  rw [Dca (p.add q) p q,Dcc _ (bg e 0 0),Dcc _ (bg f 1 _),Dca p p q,Dca q p q,S,S,Dcc (bg f 1 _),X] at O
  --> O : … - (SE e 0 + (∑ a ∈ range 34, ∑ b ∈ range 34, qq e 0 a * qq f 1 b * HH (RB a) (RB b) t) / t + ((∑ a ∈ range 34, ∑ b ∈ range 34, qq e 0 a * qq f 1 b * HH (RB a) (RB b) t) / t + SE f 1)) / 2 ≤ ∑ i, ∑ j < i, 1 / ‖x i - x j‖
  simp only [Dca (ballB _ _) p q,Y _ _ _ _ (a _),Y _ _ _ _ (b _),z1,z2] at O
  --> O : ∑ x_1, (Ap e 0 ↑(k x_1) ‖x x_1 - 0‖ + 12 / ‖x x_1 - 0‖ + (Ap f 1 ↑(k x_1) ‖x x_1 - zp t‖ + 9 / ‖x x_1 - zp t‖) - 0.6 / RR ↑(k x_1)) - … ≤ ∑ i, ∑ j < i, 1 / ‖x i - x j‖
  simp only [← hk,PV,C0,sub_div,zp0,sub_zero,sum_add_distrib,sum_sub_distrib] at O ⊢
  --> O : ∑ x_1, Ap e 0 ↑(k x_1) ‖x x_1‖ + ∑ x_1, 12 / ‖x x_1‖ + (∑ x_1, Ap f 1 ↑(k x_1) ‖x x_1 - zp t‖ + ∑ x_1, 9 / ‖x x_1 - zp t‖) - ∑ x, 0.6 / RR ↑(k x) - … ≤ ∑ i, ∑ j < i, 1 / ‖x i - x j‖
  --> ⊢ ∑ x_1, Ap e 0 ↑(k x_1) ‖x x_1‖ + ∑ x_1, Ap f 1 ↑(k x_1) ‖x x_1 - zp t‖ - ∑ x, 0.6 / RR ↑(k x) + (108 / t - (∑ a ∈ range 34, ∑ b ∈ range 34, qq e 0 a * qq f 1 b * HH (RB a) (RB b) t) / t - (SE e 0 + SE f 1) / 2) ≤ ∑ x_1, ∑ j < x_1, 1 / ‖x x_1 - x j‖ - (∑ x_1, 12 / ‖x x_1‖ + ∑ x_1, 9 / ‖x x_1 - zp t‖) + 108 / t
  linarith only [O]
lemma many {e f t μ T} (z1 : ZZ e 0=12) (z2 : ZZ f 1=9) (t0 : 0<t) (H : OB (Vx e f t) μ T) : LB t (C0 e f t-22*μ-2*T) := by
  intro ψ h
  --> ψ : (Fin 22 → Space) → ℝ;  h : Te ψ
  --> ⊢ (C0 e f t - 22 * μ - 2 * T) * ∫ (x : Fin 22 → Space), ψ x ^ 2 ≤ (∫ (x : Fin 22 → Space), KE ψ x) + ∫ (x : Fin 22 → Space), PV t x * ψ x ^ 2
  obtain ⟨ι,_,g,g1,g2,g3⟩ := H
  --> ι : Type;  w✝ : Fintype ι;  g : ι → Space → ℝ;  g1 : ∀ (i : ι), Continuous (g i) ∧ L2 (g i)
  --> g2 : ∑ i, ip (g i) (g i) ≤ T
  --> g3 : ∀ (u : Space → ℝ), ContDiff ℝ (↑⊤) u → HasCompactSupport u → ∃ v, HI (fun x => kin u x / 2 + (Vx e f t x + μ) * u x ^ 2) v ∧ 0 ≤ v + ∑ i, ip (g i) u ^ 2
  obtain ⟨w,W,w0⟩ : ∃ w : Fn, HI w 1 ∧ ∀ x, 0≤w x := ⟨_,((gaI one_pos 0).mul (√(π/1)^3)⁻¹).cg (fun _ => rfl) (by field_simp),fun x => by unfold ga; /-> x : Space  ⊢ 0 ≤ (√(π / 1) ^ 3)⁻¹ * rexp (-1 * ‖x - 0‖ ^ 2) -/ pos⟩
  choose v v1 v2 using fun k => pauli2 (g1 k).1 (g1 k).2 h W
  --> v : ι → ℝ;  v1 : ∀ (k : ι), v k ≤ 2 * ip (g k) (g k) * ∫ (x : Fin 22 → Space), ψ x ^ 2
  --> v2 : ∀ (k : ι), HI (fun x => ∑ i, (ip (g k) fun y => ψ (Function.update x i y)) ^ 2 * w (x i)) (v k)
  have I (i) : Integrable fun x => (∑ k, Dv (dir i k) ψ x^2)/2+(Vx e f t (x i)+μ)*ψ x^2 :=
    ((((HI.all fun k => (h.d (dir i k)).hi).mul (1/2)).add (Vint (P := fun x : Cf => x i) (by fp) (fun x => sq_nonneg (ψ x)) h.n (nucI h.s.continuous h.c i) e f t).hi).add (h.n.hi.mul μ)).1.cf fun x => by ring
  have a := ((HI.all fun i => slice (I i).hi W i).add (HI.all v2)).nn fun x => by
    --> x : Fin 22 → Space
    --> ⊢ 0 ≤ ∑ i, (∫ (y : Space), (∑ k, Dv (dir i k) ψ (Function.update x i y) ^ 2) / 2 + (Vx e f t (Function.update x i y i) + μ) * ψ (Function.update x i y) ^ 2) * w (x i) + ∑ i, ∑ i_1, (ip (g i) fun y => ψ (Function.update x i_1 y)) ^ 2 * w (x i_1)
    rw [Finset.sum_comm,← sum_add_distrib]; refine sum_nonneg fun i _ => ?_
    --> i : Fin 22;  x✝ : i ∈ Finset.univ
    --> ⊢ 0 ≤ … + ∑ x_1, (ip (g x_1) fun y => ψ (Function.update x i y)) ^ 2 * w (x i)
    rw [← sum_mul,← add_mul]; refine mul_nonneg ?_ (w0 _)
    --> ⊢ 0 ≤ … + ∑ i_1, (ip (g i_1) fun y => ψ (Function.update x i y)) ^ 2
    obtain ⟨v,a,b⟩ := g3 (fun y => ψ (Function.update x i y)) (h.s.comp (contDiff_update _ x i)) (h.c.comp_isClosedEmbedding (isClosedEmbedding_update x i))
    --> v1 : ∀ (k : ι), v✝ k ≤ 2 * ip (g k) (g k) * ∫ (x : Fin 22 → Space), ψ x ^ 2
    --> v2 : ∀ (k : ι), HI (fun x => ∑ i, (ip (g k) fun y => ψ (Function.update x i y)) ^ 2 * w (x i)) (v✝ k)
    --> v : ℝ
    --> a : HI (fun x_1 => kin (fun y => ψ (Function.update x i y)) x_1 / 2 + (Vx e f t x_1 + μ) * ψ (Function.update x i x_1) ^ 2) v
    --> b : 0 ≤ v + ∑ i_1, (ip (g i_1) fun y => ψ (Function.update x i y)) ^ 2
    simpa only [← a.2,kin,Dup h.s,Function.update_self] using b
  --> a : 0 ≤ (∑ i, ∫ (x : Fin 22 → Space), (∑ k, Dv (dir i k) ψ x ^ 2) / 2 + (Vx e f t (x i) + μ) * ψ x ^ 2) + ∑ i, v i
  have b := ((HI.all fun i => (I i).hi).add (h.n.hi.mul (C0 e f t-22*μ))).ae (h.k.hi.add (h.v t).hi) ((PVl z1 z2 t0).mono fun x k => by
    --> x : Fin 22 → Space;  k : ∑ i, Vx e f t (x i) + C0 e f t ≤ PV t x
    --> ⊢ ∑ i, ((∑ k, Dv (dir i k) ψ x ^ 2) / 2 + (Vx e f t (x i) + μ) * ψ x ^ 2) + (C0 e f t - 22 * μ) * ψ x ^ 2 ≤ KE ψ x + PV t x * ψ x ^ 2
    simp only [KE,sum_add_distrib,← sum_mul,← mul_sum,← Finset.sum_div,Finset.sum_const,Finset.card_univ,Fintype.card_fin,nsmul_eq_mul]; push_cast
    --> ⊢ (∑ i, ∑ k, Dv (dir i k) ψ x ^ 2) / 2 + (∑ x_1, Vx e f t (x x_1) + 22 * μ) * ψ x ^ 2 + (C0 e f t - 22 * μ) * ψ x ^ 2 ≤ 1 / 2 * ∑ i, ∑ i_1, Dv (dir i i_1) ψ x ^ 2 + PV t x * ψ x ^ 2
    linear_combination ψ x^2*k)
  --> b : (∑ i, ∫ (x : Fin 22 → Space), (∑ k, Dv (dir i k) ψ x ^ 2) / 2 + (Vx e f t (x i) + μ) * ψ x ^ 2) + (C0 e f t - 22 * μ) * ∫ (x : Fin 22 → Space), ψ x ^ 2 ≤ (∫ (x : Fin 22 → Space), KE ψ x) + ∫ (x : Fin 22 → Space), PV t x * ψ x ^ 2
  have c := sum_le_sum (s := Finset.univ) fun k _ => v1 k
  --> c : ∑ i, v i ≤ ∑ i, 2 * ip (g i) (g i) * ∫ (x : Fin 22 → Space), ψ x ^ 2
  rw [← sum_mul,← mul_sum] at c
  --> c : ∑ i, v i ≤ (2 * ∑ i, ip (g i) (g i)) * ∫ (x : Fin 22 → Space), ψ x ^ 2
  linarith only [a,b,c,mul_le_mul_of_nonneg_right g2 (show 0≤∫ x, ψ x^2 by pos)]
lemma lower {t} (t0 : 0<t) : LB t LO := by
  obtain ⟨e4,tl,l0⟩ := f22
  --> e4 : 0 ≤ EL 4;  tl : 35 ≤ tt (NE - 1);  l0 : LO < 0
  have n := f1
  --> n : 4 < NE
  by_cases big : 35≤t
  --> big : 35 ≤ t
  · obtain ⟨z1,-,-,z4,-,s1,s2,-,l⟩ := f23
    --> z1 : ZZ 2 0 = 12;  z4 : ZZ 3 1 = 9;  s1 : ∑ b ∈ range 34, qq 2 0 b = 12
    --> s2 : ∑ b ∈ range 34, qq 3 1 b = 9
    --> l : LO ≤ -22 * (0.2 + de 2 + 56e-4) - 2 * (tr 2 + tr 3) - (SE 2 0 + SE 3 1) / 2
    refine (many z1 z4 t0 (obF big)).mono ?_
    --> ⊢ LO ≤ C0 2 3 t - 22 * (0.2 + de 2 + 56e-4) - 2 * (tr 2 + tr 3)
    rw [C0,sum_congr rfl fun a i => sum_congr rfl fun b j => by rw [HHf (RBp i) (RBp j) (by linarith [(f5 a (mem_range.1 i)).2,(f5 b (mem_range.1 j)).2]),mul_one],← Finset.sum_mul_sum,s1,s2]
    --> ⊢ LO ≤ (108 - 12 * 9) / t - (SE 2 0 + SE 3 1) / 2 - 22 * (0.2 + de 2 + 56e-4) - 2 * (tr 2 + tr 3)
    linear_combination l
  --> big : ¬35 ≤ t
  intro ψ h
  --> ψ : (Fin 22 → Space) → ℝ;  h : Te ψ
  --> ⊢ LO * ∫ (x : Fin 22 → Space), ψ x ^ 2 ≤ (∫ (x : Fin 22 → Space), KE ψ x) + ∫ (x : Fin 22 → Space), PV t x * ψ x ^ 2
  have E (e) (a : e<NE) (b : 4≤e) : 0<tt e ∧ LO≤EL e ∧ tt e^2*EL e*(∫ x, ψ x^2) ≤ t^2*(∫ x, KE ψ x)+tt e*t*∫ x, PV t x*ψ x^2 := by
    obtain ⟨p,q,r,s⟩ := (f20 e a).resolve_left (by omega)
    --> p : 0 < tt e;  q : ZZ e 0 = 12;  r : ZZ e 1 = 9;  s : LO ≤ EL e
    exact ⟨p,s,((many q r p (obE a (by omega))).mono (by rw [EL,if_neg (by omega),C0]; linarith)).scale p t0 h⟩
  have N0 : 0≤∫ x, ψ x^2 := by pos
  have K0 : 0≤∫ x, KE ψ x := by unfold KE; /-> ⊢ 0 ≤ ∫ (x : Fin 22 → Space), ∑ i, ∑ k, 1 / 2 * Dv (dir i k) ψ x ^ 2 -/ pos
  generalize (∫ x, ψ x^2)=N at *; generalize (∫ x, KE ψ x)=K at *; generalize (∫ x, PV t x*ψ x^2)=V at *
  --> N : ℝ;  N0 : 0 ≤ N;  K : ℝ;  K0 : 0 ≤ K;  V : ℝ
  --> E : ∀ e < NE, 4 ≤ e → 0 < tt e ∧ LO ≤ EL e ∧ tt e ^ 2 * EL e * N ≤ t ^ 2 * K + tt e * t * V
  --> ⊢ LO * N ≤ K + V
  rcases le_or_gt t (tt 4) with s|s
  --> s : t ≤ tt 4
  · obtain ⟨a,-,b⟩ := E 4 n le_rfl
    --> a : 0 < tt 4;  b : tt 4 ^ 2 * EL 4 * N ≤ t ^ 2 * K + tt 4 * t * V
    refine (mul_nonpos_of_nonpos_of_nonneg l0.le N0).trans (nonneg_of_mul_nonneg_right ?_ (mul_pos a t0))
    --> ⊢ 0 ≤ tt 4 * t * (K + V)
    linarith only [b,show 0≤tt 4^2*EL 4*N by pos,mul_le_mul_of_nonneg_left s (mul_nonneg t0.le K0)]
  --> s : tt 4 < t
  obtain ⟨i,hi,p,q⟩ := cell (fun i => tt (4+i)) (NE-5) t s (by rw [show 4+(NE-5)=NE-1 by omega]; /-> ⊢ t ≤ tt (NE - 1) -/ linarith)
  --> i : ℕ;  hi : i < NE - 5;  p : tt (4 + i) < t;  q : t ≤ tt (4 + (i + 1))
  rw [← add_assoc] at q
  --> q : t ≤ tt (4 + i + 1)
  obtain ⟨ab,c⟩ := (f21 (4+i) (by omega)).resolve_left (by omega)
  --> ab : tt (4 + i) < tt (4 + i + 1)
  --> c : √(-LO) * (tt (4 + i + 1) - tt (4 + i)) ≤ tt (4 + i) * √(EL (4 + i) - LO) + tt (4 + i + 1) * √(EL (4 + i + 1) - LO)
  obtain ⟨-,a1,a2⟩ := E (4+i) (by omega) (by omega)
  --> a1 : LO ≤ EL (4 + i);  a2 : tt (4 + i) ^ 2 * EL (4 + i) * N ≤ t ^ 2 * K + tt (4 + i) * t * V
  obtain ⟨-,b1,b2⟩ := E (4+i+1) (by omega) (by omega)
  --> b1 : LO ≤ EL (4 + i + 1)
  --> b2 : tt (4 + i + 1) ^ 2 * EL (4 + i + 1) * N ≤ t ^ 2 * K + tt (4 + i + 1) * t * V
  have d := sub_pos.2 ab
  --> d : 0 < tt (4 + i + 1) - tt (4 + i)
  have p := sub_nonneg.2 p.le
  --> p : 0 ≤ t - tt (4 + i)
  have q := sub_nonneg.2 q
  --> q : 0 ≤ tt (4 + i + 1) - t
  have c := pow_le_pow_left₀ (by pos) c 2
  --> c : (√(-LO) * (tt (4 + i + 1) - tt (4 + i))) ^ 2 ≤ (tt (4 + i) * √(EL (4 + i) - LO) + …) ^ 2
  rw [mul_pow,sq_sqrt (by linarith)] at c
  --> c : -LO * (tt (4 + i + 1) - tt (4 + i)) ^ 2 ≤ …
  rw [eq_add_of_sub_eq (sq_sqrt (sub_nonneg.2 a1)).symm] at a2
  --> a2 : tt (4 + i) ^ 2 * (√(EL (4 + i) - LO) ^ 2 + LO) * N ≤ t ^ 2 * K + tt (4 + i) * t * V
  rw [eq_add_of_sub_eq (sq_sqrt (sub_nonneg.2 b1)).symm] at b2
  --> b2 : tt (4 + i + 1) ^ 2 * (√(EL (4 + i + 1) - LO) ^ 2 + LO) * N ≤ t ^ 2 * K + tt (4 + i + 1) * t * V
  generalize √(EL (4+i)-LO)=u at *; generalize √(EL (4+i+1)-LO)=v at *; generalize tt (4+i)=a at *; generalize tt (4+i+1)=b at *
  --> u v a : ℝ;  p✝ : a < t;  p : 0 ≤ t - a;  a2 : a ^ 2 * (u ^ 2 + LO) * N ≤ t ^ 2 * K + a * t * V;  b : ℝ
  --> q✝ : t ≤ b;  q : 0 ≤ b - t;  b2 : b ^ 2 * (v ^ 2 + LO) * N ≤ t ^ 2 * K + b * t * V;  ab : a < b
  --> d : 0 < b - a;  c✝ : √(-LO) * (b - a) ≤ a * u + b * v;  c : -LO * (b - a) ^ 2 ≤ (a * u + b * v) ^ 2
  apply le_of_mul_le_mul_left _ (show 0<(b-a)^2*t^2 by pos)
  --> ⊢ (b - a) ^ 2 * t ^ 2 * (LO * N) ≤ (b - a) ^ 2 * t ^ 2 * (K + V)
  linarith only [mul_le_mul_of_nonneg_left a2 (mul_nonneg q d.le),mul_le_mul_of_nonneg_left b2 (mul_nonneg p d.le),mul_le_mul_of_nonneg_left c (mul_nonneg N0 (mul_nonneg p q)),mul_nonneg N0 (sq_nonneg ((b-t)*a*u-(t-a)*b*v))]
lemma bounds : LO ≤ quantity ∧ quantity ≤ EU := by
  have A {t} (t0 : 0<t) : LO ∈ lowerBounds ((Mo t).energy '' {ψ | (Mo t).IsState ψ}) := by
    rintro _ ⟨ψ,⟨a,b,c,d⟩,rfl⟩
    --> ψ : (Fin 22 → Space) → ℝ;  a : ContDiff ℝ (↑⊤) ψ;  b : HasCompactSupport ψ;  c : (Mo t).Allowed ψ
    --> d : ∫ (x : Fin 22 → Space), ψ x ^ 2 = 1  ⊢ LO ≤ (Mo t).energy ψ
    have := lower t0 ψ ⟨a,b,c⟩
    --> this : LO * ∫ (x : Fin 22 → Space), ψ x ^ 2 ≤ (∫ (x : Fin 22 → Space), KE ψ x) + ∫ (x : Fin 22 → Space), PV t x * ψ x ^ 2
    rwa [d,mul_one,← ener t0 ⟨a,b,c⟩] at this
  have B : LO ∈ lowerBounds (curve '' Ioi 0) := by rintro _ ⟨t,h,rfl⟩; /-> t : ℝ;  h : t ∈ Ioi 0  ⊢ LO ≤ curve t -/ exact Real.le_sInf (A h) f22.2.2.le
  have t0 : (0:ℝ)<3.375 := by norm_num
  refine ⟨Real.le_sInf B f22.2.2.le,(csInf_le ⟨_,B⟩ ⟨3.375,t0,rfl⟩).trans (upper fun ψ h => ?_)⟩
  --> ψ : (Fin 22 → Space) → ℝ;  h : Te ψ
  --> ⊢ curve 3.375 * ∫ (x : Fin 22 → Space), ψ x ^ 2 ≤ (∫ (x : Fin 22 → Space), KE ψ x) + ∫ (x : Fin 22 → Space), PV 3.375 x * ψ x ^ 2
  rcases (show 0≤∫ x, ψ x^2 by pos).eq_or_lt with z|z
  --> z : 0 = ∫ (x : Fin 22 → Space), ψ x ^ 2
  · have := lower t0 ψ h; rw [← z,mul_zero] at this ⊢; /-> this : 0 ≤ (∫ (x : Fin 22 → Space), KE ψ x) + ∫ (x : Fin 22 → Space), PV 3.375 x * ψ x ^ 2  ⊢ 0 ≤ (∫ (x : Fin 22 → Space), KE ψ x) + ∫ (x : Fin 22 → Space), PV 3.375 x * ψ x ^ 2 -/ exact this
  --> z : 0 < ∫ (x : Fin 22 → Space), ψ x ^ 2
  obtain ⟨c,hc⟩ : ∃ c : ℝ, c^2=(∫ x, ψ x^2)⁻¹ := ⟨_,sq_sqrt (by pos)⟩
  have T : Te fun x => c*ψ x := ⟨contDiff_const.mul h.s,h.c.mul_left,fun i j a b x => by simp [h.p i j a b]⟩
  have k : curve 3.375 ≤ _ := csInf_le ⟨_,A t0⟩ ⟨_,⟨T.s,T.c,T.p,by simp only [mul_pow,integral_const_mul,hc,inv_mul_cancel₀ z.ne']⟩,ener t0 T⟩
  --> k : curve 3.375 ≤ (∫ (x : Fin 22 → Space), KE (fun x => c * ψ x) x) + ∫ (x : Fin 22 → Space), PV 3.375 x * (c * ψ x) ^ 2
  have e (x) : KE (fun x => c*ψ x) x=c^2*KE ψ x := by simp only [KE,Dv_mul contDiff_const h.s,Dv_const,mul_sum]; sc i h; sc j h; /-> i : Fin 22;  h✝ : i ∈ Finset.univ;  j : Fin 3;  h : j ∈ Finset.univ  ⊢ 1 / 2 * (0 * ψ x + c * Dv (dir i j) ψ x) ^ 2 = c ^ 2 * (1 / 2 * Dv (dir i j) ψ x ^ 2) -/ ring
  simp only [e,mul_pow,mul_left_comm _ (c^2),integral_const_mul] at k
  --> k : curve 3.375 ≤ (c ^ 2 * ∫ (a : Fin 22 → Space), KE ψ a) + c ^ 2 * ∫ (a : Fin 22 → Space), PV 3.375 a * ψ a ^ 2
  rwa [← mul_add,hc,le_inv_mul_iff₀' z] at k
end
end MH
theorem main : Facts → Claim (-320.81) ∧ ¬Claim (-299.16138) := fun h =>
  have _ : FF0 := ⟨h⟩
  ⟨f25.1.trans bounds.1,not_le.2 (bounds.2.trans_lt f25.2)⟩
```
